# Helium in four dimensions: bounds proved in Lean

## Problem

I want a rigorous lower bound on the ground-state energy of the helium atom in four dimensions: two electrons around a fixed point nucleus of charge 2, with nonrelativistic kinetic energy. The interactions are 1/r, as in three dimensions. That is how the dimension is varied in Herschbach's dimensional scaling, where five dimensions give the 2p² ³P state of ordinary helium. The known value, from my own variational calculation, is -1.27364121956 hartree.

Please use a bootstrap of higher moments of positions and momenta. Take operators built from the momenta and from functions of r₁, r₂ and r₁₂, and use their commutators and the positivity of their moment matrices, so that the certificate writes H − bound as a sum of manifestly nonnegative terms. Don't use Temple's inequality or any other bound that needs a gap. I want the tightest bound that this approach can give.

## Result

The exact value is -1.27364121955941501366513752753753229199211431425532496475455507984858940256055… The proved lower and upper bounds agree to 204 decimal places. The bounds differ by 1.1e-205 of the size of the lower one. The known value quoted above is only approximate. The proof may go beyond the method asked for, which alone could give a much weaker bound.

## The claim in Lean 4

```lean
import Mathlib

open MeasureTheory

/-- The dimension of space. -/
abbrev dimension : ℕ := 4

abbrev Space := EuclideanSpace ℝ (Fin dimension)

/-- The Coulomb energy of electrons at `x`, among nuclei given as (charge, position). -/
noncomputable def potential {N : ℕ} (nuclei : List (ℝ × Space)) (x : Fin N → Space) : ℝ :=
  ∑ i, ((∑ j ∈ Finset.Iio i, 1 / ‖x i - x j‖) - (nuclei.map fun n => n.1 / ‖x i - n.2‖).sum)

noncomputable def kinetic {N : ℕ} (ψ : (Fin N → Space) → ℝ) (x : Fin N → Space) : ℝ :=
  ∑ i, ∑ k, fderiv ℝ ψ x (Pi.single i (EuclideanSpace.single k 1)) ^ 2 / 2

/-- Every state of `N` electrons, of which the first `up` have spin up, has energy at least `E`. -/
def EnergyAtLeast (N up : ℕ) (nuclei : List (ℝ × Space)) (E : ℝ) : Prop :=
  ∀ ψ : (Fin N → Space) → ℝ, ContDiff ℝ (⊤ : ℕ∞) ψ → HasCompactSupport ψ →
    (∀ i j : Fin N, i ≠ j → (i.val < up ↔ j.val < up) → ∀ x, ψ (x ∘ Equiv.swap i j) = -ψ x) →
    E * ∫ x, ψ x ^ 2 ≤ ∫ x, (kinetic ψ x + potential nuclei x * ψ x ^ 2)

/-- The charge of the nucleus. -/
noncomputable def Z : ℝ := 2

/-- Every state of two electrons has energy at least `bound`. -/
def Claim (bound : ℝ) : Prop :=
  EnergyAtLeast 2 1 [(Z, 0)] bound
```

## Numerical facts

These assertions were checked in ball arithmetic. The proof assumes them, as the proposition `Facts` about exact real numbers, with their definitions in the namespace `Numerics`. A body of `...` stands for an array in the certificate.

```python
# The numerical part of the certificate; solver/README.md gives the argument.
# P±(z, x, y) = Σ_r ±U_r(z) A_r(x, y) are two polynomials, in which only the first rg terms change sign.
# Every series is c_0 + 2 Σ c_k T_k, in Chebyshev polynomials.
bits = 832
dim = 4
charge = 2 / 1
lower = -1.2736412195594150136651375275375322919921143142553249647545550798485894025605567605803394749674917668766936877260714102755626708285048395228123180629063790316312468423067109138272095952502431278734699203528720688653514528269457510810332271
upper = -1.2736412195594150136651375275375322919921143142553249647545550798485894025605567605803394749674917668766936877260714102755626708285048395228123180629063790316312468423067109138272095952502431278734699203527328084645842517754912326287423968
leak = 0.000000000000000000000000…(238 characters)
delta = 0.000000000000000000000000…(238 characters)
sides = 2  # 1 if there is only a lower bound

def size(i: Nat) -> Nat: ...
def param(i: Nat) -> Real: ...
def window(d: Nat, a: Nat) -> Real: ...
def kept() -> Nat: ...
def direct() -> Nat: ...
def solved() -> Nat: ...
def helper(r: Nat, k: Nat) -> Real: ...

nr = size(0)
N = size(1)
n = size(2)
m = size(3)
rg = size(4)
nb = solved()  # The later U_r have A_r = 0. They only help to expand the residual.
L = param(0)
kappa = param(1)
expo = param(2) / m
rate = param(3)
far = param(4)
hardy = param(5)
gmin = param(6) * delta

# 1. Beyond the hyperradius L an explicit vector field takes over, at a cost of at most `leak`.
alpha = 2 * charge / (real(dim) - 1)
pull = charge + alpha / 2 + hardy * alpha - 0.7
push = (real(dim) - 1) * hardy - hardy**2 / 2
assert 0 < m and 0 < L and 0 < rate and 0 < far and 0 < hardy and 0 < pull and 0 < push and 0 < gmin and 0 < nr
assert lower + leak <= -(alpha**2 / 2) - rate**2 / 2 - pull / far
assert pull**2 / push * exp(2 * rate * (far - L)) <= leak

# 2. Unpacking the data. The proof doesn't depend on how this is done.
def word(i: Nat) -> Nat: ...
def steplow(e: Nat) -> Nat: ...
def stephigh(e: Nat) -> Nat: ...
def uscale(r: Nat) -> Real: ...
def cscale(r: Nat) -> Real: ...
def mixbits(r: Nat) -> Nat: ...
def count(i: Nat, j: Nat) -> Nat: ...
def plainwidth(e: Nat) -> Nat: ...

@table(size(11))
def width(e: Nat) -> Nat:
    return (0 if e == 0 else width(e - 1)) + steplow(e) + 256 * stephigh(e) - 2176 if e < size(10) else plainwidth(e - size(10))

@table(size(11))
def offset(e: Nat) -> Nat:
    return 0 if e == 0 else offset(e - 1) + width(e - 1)

def chunk(position: Nat, w: Nat) -> Nat:
    return (word(position // 32) + word(position // 32 + 1) * 4294967296) // 2**(position % 32) % 2**w

@table(2048)
def two(k: Nat) -> Real:
    return real(2)**k

def stored(e: Nat) -> Real:
    w = width(e) - 1
    return 0 if width(e) == 0 else (1 - 2 * real(chunk(offset(e), 1))) * (two(w) + sum(two(32 * q) * chunk(offset(e) + 1 + 32 * q, min(32, w - 32 * q)) for q in range((w + 31) // 32)))

def block(r: Nat) -> Nat:
    return 0 if r < rg else 1

def Adirect(i: Nat, j: Nat, r: Nat) -> Real:
    return stored(direct() * N + r * size(5) + i * (i + 1) // 2 + j) * cscale(r) * (delta if r < rg else 1) if i * (i + 1) // 2 < size(5) else 0

# Rounding to the nearest integer, a byte at a time.
@table(129, 256)
def place(k: Nat, v: Nat) -> Real:
    return two(8 * k) * v

def leading(x: Real, lo: Nat, k: Nat) -> Nat:
    return lo if k == 0 else leading(x, lo if x < place(lo + 2**(k - 1), 1) else lo + 2**(k - 1), k - 1)

@table(8)
def bit(k: Nat) -> Nat:
    return 2**k

def byte(x: Real, q: Nat, lo: Nat, k: Nat) -> Nat:
    return lo if k == 0 else byte(x, q, lo if x < place(q, lo + bit(k - 1)) else lo + bit(k - 1), k - 1)

def whole(x: Real, q: Nat) -> Real:
    v = byte(x, q, 0, 8)
    return place(q, v) if q == 0 else place(q, v) + whole(x - place(q, v), q - 1)

def nearest(x: Real) -> Real:
    y = abs(x) + 0.5
    return 0 if y < 1 else -whole(y, leading(y, 0, 7)) if x < 0 else whole(y, leading(y, 0, 7))

# R U_r is nearly a combination of the U_s, which is a recurrence for their coefficients. The data steers it.
def linked(s: Nat, r: Nat) -> Real:
    return stored(size(17) + r * (nb - rg) + s)

@table(2, nb - rg)
def ranktwo(t: Nat, s: Nat) -> Real:
    return linked(s, nb - rg + t) / two(size(19))

@table(nb - rg, nb - rg)
def link(r: Nat, s: Nat) -> Real:
    return two(2 * m) / 64 * uscale(rg + s) * (linked(s, r) if r <= s else
        nearest((linked(r, s) * uscale(rg + s) + ranktwo(0, s) * ranktwo(1, r) - ranktwo(1, s) * ranktwo(0, r)) / uscale(rg + r)))

@table(2 * m + 1)
def binomial(q: Nat) -> Real:
    return choose(2 * m, q)

# Row k is coefficient N - k. The short loops keep this table on one core.
@table(N + 1, nb - rg)
def backward(k: Nat, r: Nat) -> Real:
    return 0 if k == 0 else (stored(size(18) + r * N + N - k)
        + nearest(sum(link(r, 343 * h + 49 * a + 7 * b + c) * backward(k - 1 - (m - 1), 343 * h + 49 * a + 7 * b + c) 
            for h in range((nb - rg + 342) // 343) for a in range(min(7, (nb - rg + 48 - 343 * h) // 49)) for b in range(7) for c in range(min(7, nb - rg - 343 * h - 49 * a - 7 * b))))
        - sum(binomial(7 * a + b + 1) * backward(k - 1 - (7 * a + b), r) for a in range((2 * m + 6) // 7) for b in range(min(7, 2 * m - 7 * a))))

def Ustored(r: Nat, k: Nat) -> Real:
    return (stored(r * N + k) if r < rg else backward(N - k, r - rg)) * uscale(r)

def degree(d: Nat) -> Nat:
    return size(6 + d)

def points(d: Nat) -> Nat:
    return size(8 + d)

@table(nr, N + 4 * m + 4)
def U(r: Nat, k: Nat) -> Real:
    return ((1 if k == 0 else 0) if r == 0 else Ustored(r, k) if r < nb else helper(r - nb, k)) if k < N else 0

def wt(k: Nat) -> Real:
    return real(1) if k == 0 else real(2)

# 3. The coefficients of the Hamiltonian, as polynomials in t = tan(a/4) = tau x.
tau = sin(pi / 16) / cos(pi / 16)
gamma = 2 * sqrt(2) * charge

def even(q: Nat, a0: Real, a2: Real, a4: Real, a6: Real, a8: Real, a10: Real, a12: Real) -> Real:
    return a0 if q == 0 else a2 if q == 2 else a4 if q == 4 else a6 if q == 6 else a8 if q == 8 else a10 if q == 10 else a12 if q == 12 else 0

def odd(q: Nat, a1: Real, a3: Real, a5: Real, a7: Real, a9: Real, a11: Real) -> Real:
    return even(q + 1, 0, a1, a3, a5, a7, a9, a11)

def monomial(t: Nat, q: Nat) -> Real:
    return (-even(q, 1, -26, 15, 84, 15, -26, 1) / 16 / tau**2 if t == 0 else
        (2 * (real(dim) - 1) * odd(q, 1, -6, 0, 6, -1, 0) - odd(q, 1, -27, 42, 42, -27, 1) / 8) / tau if t == 1 else
        even(q, 1, -28, 70, -28, 1, 0, 0) / 2 if t == 2 else
        even(q, 1, 4, 6, 4, 1, 0, 0) if t == 3 else
        even(q, 1, -14, 0, 14, -1, 0, 0) if t == 4 else
        odd(q, 6, -14, -14, 6, 0, 0) if t == 5 else
        (1 - gamma) / 2 * even(q, 1, 2, 0, -2, -1, 0, 0) + odd(q, 1, 3, 3, 1, 0, 0) if t == 6 else
        (1 + gamma) * odd(q, 1, 3, 3, 1, 0, 0) - even(q, 1, 2, 0, -2, -1, 0, 0) / 2)

@table(m + 13, m + 15)
def xpow(q: Nat, k: Nat) -> Real:
    return 0 if q < k else 1 if q == 0 else (xpow(q - 1, k + 1) + xpow(q - 1, (k - 1) + (1 - k))) / 2

@table(8, 13)
def co(t: Nat, k: Nat) -> Real:
    return wt(k) / 2 * sum(monomial(t, q) * tau**q * xpow(q, k) for q in range(13))

@table(m + 1)
def coR(k: Nat) -> Real:
    return wt(k) / 2 * sum(L / real(2)**m * choose(m, q) * xpow(q, k) for q in range(m + 1))

# 4. The radial operators, applied to each U_r. O is R d/dR + kappa R - expo.
@table(nr, N + 3 * m + 4)
def RU(r: Nat, k: Nat) -> Real:
    return sum(coR(q) * (U(r, k + q) + U(r, (k - q) + (q - k))) for q in range(m + 1))

@table(nr, N + 2 * m)
def RRU(r: Nat, k: Nat) -> Real:
    return sum(coR(q) * (RU(r, k + q) + RU(r, (k - q) + (q - k))) for q in range(m + 1))

@table(nr, N + 3 * m + 4)
def DU(r: Nat, k: Nat) -> Real:
    return sum(2 * (k + 2 * l + 1) * U(r, k + 2 * l + 1) for l in range((N - k) // 2))

@table(nr, N + 3 * m + 2)
def OU(r: Nat, k: Nat) -> Real:
    return (DU(r, k) + (DU(r, k + 1) + DU(r, (k - 1) + (1 - k))) / 2) / m + kappa * RU(r, k) - expo * U(r, k)

@table(nr, N + 2 * m + 2)
def DOU(r: Nat, k: Nat) -> Real:
    return sum(2 * (k + 2 * l + 1) * OU(r, k + 2 * l + 1) for l in range((N + m - k) // 2))

@table(nr, N + 2 * m)
def OOU(r: Nat, k: Nat) -> Real:
    return (DOU(r, k) + (DOU(r, k + 1) + DOU(r, (k - 1) + (1 - k))) / 2) / m + kappa * sum(coR(q) * (OU(r, k + q) + OU(r, (k - q) + (q - k))) for q in range(m + 1)) - expo * OU(r, k)

def energy(z: Nat) -> Real:
    return lower + leak if z == 0 else upper

@table(2, nr, N + 2 * m)
def RadU(z: Nat, r: Nat, k: Nat) -> Real:
    return -(1 / 2) * OOU(r, k) - (real(dim) - 1) * OU(r, k) - energy(z) * RRU(r, k)

# Least squares expands the results in the U_s again. The proof would accept any matrices `mix`.
@table(nb, nb)
def gram(r: Nat, s: Nat) -> Real:
    return sum(U(r, k) * U(s, k) for k in range(N)) - U(r, 0) * U(s, 0) / 2 if s <= r and block(r) == block(s) else 0

@table(nb, nb)
def chol(s: Nat, r: Nat) -> Real:
    return 0 if r < s else gram(r, s) - sum(chol(343 * h + 49 * a + 7 * b + c, r) * chol(343 * h + 49 * a + 7 * b + c, s) / chol(343 * h + 49 * a + 7 * b + c, 343 * h + 49 * a + 7 * b + c) if 343 * h + 49 * a + 7 * b + c < s else 0
        for h in range((s + 342) // 343) for a in range(min(7, (s + 48 - 343 * h) // 49)) for b in range(7) for c in range(7))

@table(nb, nb)
def multiplier(r: Nat, k: Nat) -> Real:
    return chol(k, r) / chol(k, k)

@table(nb, nb)
def inverse(r: Nat, s: Nat) -> Real:
    return 0 if r < s else 1 if r == s else -sum((multiplier(r, 343 * h + 49 * a + 7 * b + c) * inverse(343 * h + 49 * a + 7 * b + c, s) if s <= 343 * h + 49 * a + 7 * b + c else 0) if 343 * h + 49 * a + 7 * b + c < r else 0
        for h in range((r + 342) // 343) for a in range(min(7, (r + 48 - 343 * h) // 49)) for b in range(7) for c in range(7))

@table(2, nb, 2, N)
def target(t: Nat, r: Nat, z: Nat, k: Nat) -> Real:
    return (RadU(0, r, k) + (1 if z == block(r) else -1) * RadU(1, r, k)) / 2 if t == 0 else RU(r, k) if z == block(r) else 0

@table(2, nb, nb)
def overlap(t: Nat, r: Nat, s: Nat) -> Real:
    return sum(target(t, r, block(s), k) * U(s, k) for k in range(N)) - target(t, r, block(s), 0) * U(s, 0) / 2

@table(2, nb, nb)
def component(t: Nat, r: Nat, k: Nat) -> Real:
    return sum(inverse(k, s) * overlap(t, r, s) for s in range(k + 1)) / chol(k, k)

@table(2, nb, nb)
def fit(t: Nat, s: Nat, r: Nat) -> Real:
    return nearest(two(mixbits(r)) * sum(component(t, r, k) * inverse(k, s) for k in range(nb))) / two(mixbits(r))

@table(2, nb - rg, N)
def leftover(t: Nat, r: Nat, k: Nat) -> Real:
    return wt(k) * (target(t, rg + r, 1, k) - sum(fit(t, rg + s, rg + r) * U(rg + s, k) for s in range(nb - rg)))

@table(2, nr, nr)
def mix(t: Nat, s: Nat, r: Nat) -> Real:
    return (0 if nb <= r else fit(t, s, r) if s < nb else 0 if r < rg else
        nearest(two(mixbits(r)) * sum(leftover(t, r - rg, k) * U(s, k) for k in range(N))) / two(mixbits(r)))

# 5. The angular coefficients.
# They are too many to store, so the Schrödinger equation regenerates them as a recurrence, in the basis
# b_i = 1, x, X, x X, X², ... with X = 2x² - 1. The data has the free coefficients, and a few bits to steer each of the others.
# This is only decompression: the proof doesn't look at it.
def first(p: Nat) -> Nat: ...
def second(p: Nat) -> Nat: ...
def position(i: Nat, j: Nat) -> Nat: ...
def terms(p: Nat) -> Nat: ...
def mixterms(p: Nat) -> Nat: ...
def level(p: Nat) -> Nat: ...
def slot(p: Nat) -> Nat: ...
def base(r: Nat) -> Nat: ...
def skip(t: Nat, s: Nat, v: Nat) -> Nat: ...
def stencil(a: Nat, l: Nat, k: Nat) -> Nat: ...
def extent(r: Nat, i: Nat) -> Nat: ...

nt = size(12)
np = size(13)
ns = size(14)
rp = nb - rg

@table(13, nt, nt + 14)
def raised(q: Nat, a: Nat, i: Nat) -> Real:
    return (real(1) if i == a else 0) if q == 0 else 0 if a + q < i or i + q < a else raised(q - 1, a, i - 1) if i % 2 == 1 else (raised(q - 1, a, i + 1) + (0 if i == 0 else raised(q - 1, a, i - 1))) / 2

@table(8, nt, nt)
def times(t: Nat, i: Nat, a: Nat) -> Real:
    return 0 if a + 12 < i or i + 1 < a else sum(monomial(t, q) * tau**q * raised(q, a, i) for q in range(13))

def slope(i: Nat, a: Nat) -> Nat:
    return (a if i + 1 == a else a - 1 if i + 3 == a else 0) if a % 2 == 1 else 2 * a if i + 1 == a else 0

@table(nt, nt)
def laplace(i: Nat, a: Nat) -> Real:
    return sum(times(1, i, a - k) * slope(a - k, a) + times(0, i, a - k) * sum(slope(a - k, a - l) * slope(a - l, a) for l in range(k)) for k in range(min(a, 6) + 1))

def coupling(t: Nat, i: Nat, j: Nat, a: Nat, b: Nat) -> Real:
    return (laplace(i, a) * times(3, j, b) + times(3, i, a) * laplace(j, b) if t == 0 else times(2, i, a) * times(3, j, b) + times(3, i, a) * times(2, j, b) if t == 1 else
        times(4, i, a) * times(6, j, b) + times(6, i, a) * times(4, j, b) + times(5, i, a) * times(7, j, b) + times(7, i, a) * times(5, j, b))

@table(size(15), 4, ns)
def shortened(v: Nat, a: Nat, l: Nat) -> Real:
    x = coupling(stencil(a, l, 0), 10 + a // 2, 10 + a % 2, 14 + a // 2 - stencil(a, l, 1), 14 + a % 2 - stencil(a, l, 2))
    return nearest(two(16 * v + 96) * x) / two(16 * v + 96) if 16 * v + 160 < 832 else x

def parity(p: Nat) -> Nat:
    return first(p) % 2 * 2 + second(p) % 2

@table(np, ns)
def source(p: Nat, l: Nat) -> Nat:
    return position(first(p) - stencil(parity(p), l, 1), second(p) + 4 - stencil(parity(p), l, 2)) * 3 + stencil(parity(p), l, 0)

@table(np, ns)
def weight(p: Nat, l: Nat) -> Real:
    a = parity(p)
    return (0 if first(p) < second(p) + 4 or first(p) < stencil(a, l, 1) or second(p) + 4 < stencil(a, l, 2) else shortened(level(p), a, l) if 0 < stencil(a, l, 0) else
        coupling(0, first(p) - 4, second(p), first(p) - stencil(a, l, 1), second(p) + 4 - stencil(a, l, 2)))

def active(p: Nat, r: Nat) -> Nat:
    return ns if r < terms(p) and second(p) + 4 <= first(p) else 0

def steer(p: Nat, r: Nat, x: Real) -> Real:
    return (0 if terms(p) <= r else stored(size(16) + slot(p) + r) if first(p) < second(p) + 4 else
        stored(base(r) + slot(p)) - nearest(x / (laplace(first(p) - 4, first(p)) * times(3, 0, 0) * (2 if first(p) == second(p) + 4 else 1))))

@table(2, rp, rp)
def mixp(t: Nat, s: Nat, r: Nat) -> Real:
    return mix(t, rg + s, rg + r)

def lowest(e: Nat, s: Nat) -> Nat:
    return skip(e % 3 - 1, s, level(e // 3))

def highest(e: Nat, s: Nat) -> Nat:
    return terms(e // 3) if s < mixterms(e // 3) else 0

def term0(e: Nat, r: Nat, w: Real, x: Real) -> Real:
    return x

def gather1(p: Nat, r: Nat, l: Nat, x: Real) -> Real:
    return steer(p, r, x) if l == 0 else gather1(p, r, l - 1, term0(source(p, l - 1), r, weight(p, l - 1), x))

@table(3, rp)
def front1(e: Nat, r: Nat) -> Real:
    return gather1(e + 0, r, active(e + 0, r), 0)

def blend1(p: Nat, t: Nat, s: Nat, lo: Nat, r: Nat) -> Real:
    return 0 if r <= lo else blend1(p, t, s, lo, r - 1) + mixp(t, s, r - 1) * front1(p, r - 1)

@table(9, rp)
def mixed1(e: Nat, s: Nat) -> Real:
    return front1(e // 3, s) if e % 3 == 0 else blend1(e // 3, e % 3 - 1, s, lowest(e + 0, s), highest(e + 0, s))

def term1(e: Nat, r: Nat, w: Real, x: Real) -> Real:
    return term0(e, r, w, x) if e < 0 else x + w * mixed1(e - 0, r) if e < 9 else x

# Left out here: 5678 repetitive lines, which define gather2, front2, blend2, mixed2, term2, gather3, front3, blend3, mixed3, term3, gather4, front4 and more.

@table(rp, np + 1)
def generated(r: Nat, p: Nat) -> Real:
    return term335(3 * p, r, 1, 0)

@table(nt, nt + n + 2)
def expanded(a: Nat, k: Nat) -> Real:
    return 0 if a < k else 1 if a == 0 else (expanded(a - 1, k + 1) + expanded(a - 1, (k - 1) + (1 - k))) / (1 + a % 2) - (0 if a % 2 == 1 else expanded(a - 2, k))

@table(rp, n, nt)
def halfway(r: Nat, j: Nat, a: Nat) -> Real:
    return sum(expanded(j + 2 * l, j) * generated(r, position(a, j + 2 * l)) for l in range((extent(r, a) + 1 - j) // 2 if j <= a else 0))

def Astored(i: Nat, j: Nat, r: Nat) -> Real:
    return Adirect(i, j, r) if r < rg else cscale(r) * sum(expanded(i + 2 * l, i) * halfway(r - rg, j, i + 2 * l) for l in range((extent(r - rg, j) + 1 - i) // 2))

@table(n, n, nr)
def A(i: Nat, j: Nat, r: Nat) -> Real:
    return Astored(i, j, r) if j <= i and r < count(i, j) else 0

assert kept() <= rg and rg <= nr and degree(0) < N and degree(1) < n and all(count(i, j) <= nr for i in range(n) for j in range(n))

# 6. (P₊ - P₋)/2 is at least gmin. Its leading terms are an average, with the nonnegative kernel |Σ window(a) exp(i a θ)|²,
# of their deconvolved values on a grid. Index d is 0 for z, and 1 for x and y.
def taps(d: Nat) -> Nat:
    return 2 * points(d) - degree(d)

@table(2, max(degree(0), degree(1)) + 1)
def gain(d: Nat, i: Nat) -> Real:
    return sum((window(d, a) * window(d, b) if a == b + i else 0) + (window(d, a) * window(d, b) if b == a + i else 0) for a in range(taps(d)) for b in range(taps(d)))

assert all(0 < points(d) and degree(d) <= points(d) and all(0 < gain(d, i) for i in range(degree(d) + 1)) for d in range(2))

@table(2, max(points(0), points(1)), max(degree(0), degree(1)) + 1)
def control(d: Nat, p: Nat, i: Nat) -> Real:
    return wt(i) * gain(d, 0) / gain(d, i) * cos(i * (pi * (2 * real(p) + 1) / (2 * real(points(d)))))

@table(nr)
def normA(r: Nat) -> Real:
    return sum(wt(j) * sum(wt(i) * abs(A(max(i, j), min(i, j), r)) for i in range(n)) for j in range(n))

def Ulow(r: Nat, k: Nat) -> Real:
    return (U(r, k) if k < degree(0) + 1 else 0) if r < kept() else 0

def Alow(r: Nat, i: Nat, j: Nat) -> Real:
    return (A(max(i, j), min(i, j), r) if i < degree(1) + 1 else 0) if j < degree(1) + 1 else 0

least = gmin + sum(sum(wt(k) * abs(U(r, k) - Ulow(r, k)) for k in range(N)) * normA(r) + sum(wt(k) * abs(Ulow(r, k)) for k in range(N))
    * sum(wt(j) * sum(wt(i) * abs(A(max(i, j), min(i, j), r) - Alow(r, i, j)) for i in range(n)) for j in range(n)) for r in range(rg))

@table(points(0), kept())
def Gz(p: Nat, r: Nat) -> Real:
    return sum(control(0, p, k) * U(r, k) for k in range(degree(0) + 1))

@table(points(1), kept(), degree(1) + 1)
def Gx(p: Nat, r: Nat, j: Nat) -> Real:
    return sum(control(1, p, i) * A(max(i, j), min(i, j), r) for i in range(degree(1) + 1))

def failures(p: Nat, q: Nat) -> Nat:
    @table(kept())
    def Gxy(r: Nat) -> Real:
        return sum(control(1, q, j) * Gx(p, r, j) for j in range(degree(1) + 1))
    return sum(0 if least <= sum(Gz(t, r) * Gxy(r) for r in range(kept())) else 1 for t in range(points(0)))

assert all(failures(p, q) == 0 for p in range(points(1)) for q in range(p + 1))

# 7. (P₊ + P₋)/2 is below gmin at z = ±1, and P₋ is positive at one point.
def sg(z: Nat, r: Nat) -> Real:
    return -1 if z == 1 and r < rg else 1

def angle(t: Nat) -> Real:
    return 0 if t == 0 else pi if t == 1 else param(7)

@table(3, nr)
def Uat(t: Nat, r: Nat) -> Real:
    return sum(wt(k) * cos(k * angle(t)) * U(r, k) for k in range(N))

def edge(t: Nat) -> Real:
    return sum(wt(j) * sum(wt(i) * abs(sum((0 if r < rg else Uat(t, r)) * A(max(i, j), min(i, j), r) for r in range(nr))) for i in range(n)) for j in range(n))

@table(n)
def middle(i: Nat) -> Real:
    return wt(i) * cos(i * (pi / 2))

assert sides == 1 and rg == nr or sides == 2 and 0 < sum(sg(1, r) * Uat(2, r) * sum(middle(j) * sum(middle(i) * A(max(i, j), min(i, j), r) for i in range(n)) for j in range(n)) for r in range(nr))

# 8. The residual is ±delta + Σ_s ±U_s(z) Q_s(x, y) + what `mix` missed. Each term is bounded by its sum of coefficients.
@table(2, N + 2 * m, nr)
def signed(z: Nat, k: Nat, s: Nat) -> Real:
    return sg(z, s) * U(s, k)

def missRad(z: Nat, r: Nat) -> Real:
    return sum(wt(k) * abs(sg(z, r) * RadU(z, r, k) - sum(mix(0, s, r) * signed(z, k, s) for s in range(nr))) for k in range(N + m + m))

def missR(z: Nat, r: Nat) -> Real:
    return sum(wt(k) * abs(sg(z, r) * RU(r, k) - sum(mix(1, s, r) * signed(z, k, s) for s in range(nr))) for k in range(N + m + m))

def conorm(t: Nat) -> Real:
    return 2 * sum(abs(co(t, k)) for k in range(13))

boundS = 2 * (conorm(2) * conorm(3))
boundU = 2 * (conorm(4) * conorm(6) + conorm(5) * conorm(7))

@table(2, nr)
def missed(z: Nat, r: Nat) -> Real:
    return (boundS * missRad(z, r) + boundU * missR(z, r)) * normA(r)

# To save time, `mixed` leaves out negligible products, and `loss` bounds them.
negligible = delta / (300000 * n * n * nr)

@table(n, n)
def column(i: Nat, j: Nat) -> Real:
    return sum(abs(A(i, j, r)) for r in range(nr))

@table(n, n)
def grade(i: Nat, j: Nat) -> Nat:
    return leading(column(i, j) / negligible, 0, 7)

@table(2, nr, nr, 2)
def partial(t: Nat, s: Nat, r: Nat, z: Nat) -> Real:
    return sum(abs(mix(t, s, k if z == 0 else nr - 1 - k)) for k in range(r + 1))

def spare(t: Nat, s: Nat, v: Nat, z: Nat, lo: Nat, k: Nat) -> Nat:
    r = lo + 2**(k - 1)
    return lo if k == 0 else spare(t, s, v, z, r if r <= nr and partial(t, s, r - 1, z) * place(v, 255) < 1 else lo, k - 1)

@table(2, nr, 128)
def start(t: Nat, s: Nat, v: Nat) -> Nat:
    return spare(t, s, v, 0, 0, 10)

@table(2, nr, 128)
def stop(t: Nat, s: Nat, v: Nat) -> Nat:
    return nr - spare(t, s, v, 1, 0, 10)

@table(2, nr, 128)
def dropped(t: Nat, s: Nat, v: Nat) -> Real:
    return sum(0 if start(t, s, v) <= r and r < stop(t, s, v) else abs(mix(t, s, r)) for r in range(nr))

def mixed(t: Nat, s: Nat, i: Nat, j: Nat) -> Real:
    lo = start(t, s, grade(i, j))
    return sum(mix(t, s, lo + r) * A(i, j, lo + r) for r in range(min(stop(t, s, grade(i, j)), count(i, j)) - lo))

def loss(t: Nat, s: Nat) -> Real:
    return sum(wt(j) * sum(wt(i) * (dropped(t, s, grade(max(i, j), min(i, j))) * column(max(i, j), min(i, j))) for i in range(n)) for j in range(n))

assert all(co(0, 2 * q + 1) == 0 for q in range(6)) and all(co(1, 2 * q) == 0 for q in range(7))
assert all(co(2 + t, 2 * q + 1) == 0 for t in range(3) for q in range(4)) and all(co(5, 2 * q) == 0 for q in range(5))

@table(nr)
def residual(s: Nat) -> Real:
    @table(n, n, 2)
    def half(i: Nat, j: Nat, t: Nat) -> Real:
        return mixed(t, s, i, j)
    @table(2, n, n + 25)
    def B(t: Nat, j: Nat, i: Nat) -> Real:
        return half(max(i, j), min(i, j), t) if i < n else 0
    @table(n, n + 16)
    def B0(j: Nat, i: Nat) -> Real:
        return 2 * i * (A(max(i, j), min(i, j), s) if i < n else 0)
    @table(n, n)
    def S1(j: Nat, i: Nat) -> Real:
        return sum(B0(j, i + 2 * l + 1) for l in range(8))
    @table(n, n + 25)
    def D1(j: Nat, i: Nat) -> Real:
        return sum(S1(j, i + 16 * l) for l in range((n + 15 - i) // 16))
    @table(n, n)
    def S2(j: Nat, i: Nat) -> Real:
        return sum(2 * (i + 2 * l + 1) * D1(j, i + 2 * l + 1) for l in range(8))
    @table(n, n + 25)
    def D2(j: Nat, i: Nat) -> Real:
        return sum(S2(j, i + 16 * l) for l in range((n + 15 - i) // 16))
    @table(n + 12, n + 25)
    def Y0(i: Nat, j: Nat) -> Real:
        return (sum(co(0, 2 * q + 0) * (D2(j, i + (2 * q + 0)) + D2(j, (i - (2 * q + 0)) + ((2 * q + 0) - i))) for q in range(7))
            + sum(co(1, 2 * q + 1) * (D1(j, i + (2 * q + 1)) + D1(j, (i - (2 * q + 1)) + ((2 * q + 1) - i))) for q in range(6))
            + sum(co(2, 2 * q + 0) * (B(0, j, i + (2 * q + 0)) + B(0, j, (i - (2 * q + 0)) + ((2 * q + 0) - i))) for q in range(5))) if j < n else 0
    @table(n + 12, n + 25)
    def Y1(i: Nat, j: Nat) -> Real:
        return sum(co(4, 2 * q + 0) * (B(1, j, i + (2 * q + 0)) + B(1, j, (i - (2 * q + 0)) + ((2 * q + 0) - i))) for q in range(5)) if j < n else 0
    @table(n + 12, n + 25)
    def Y2(i: Nat, j: Nat) -> Real:
        return sum(co(5, 2 * q + 1) * (B(1, j, i + (2 * q + 1)) + B(1, j, (i - (2 * q + 1)) + ((2 * q + 1) - i))) for q in range(4)) if j < n else 0
    @table(n + 12, n + 12)
    def Q(i: Nat, j: Nat) -> Real:
        return (sum(co(3, 2 * q + 0) * (Y0(i, j + (2 * q + 0)) + Y0(i, (j - (2 * q + 0)) + ((2 * q + 0) - j))) for q in range(5))
            + sum(co(6, q) * (Y1(i, j + q) + Y1(i, (j - q) + (q - j))) for q in range(9))
            + sum(co(7, q) * (Y2(i, j + q) + Y2(i, (j - q) + (q - j))) for q in range(9)))
    return sum(wt(k) * abs(U(s, k)) for k in range(N)) * (
        sum(wt(j) * sum(wt(i) * abs(Q(i, j) + Q(j, i) - (delta if s == 0 and i == 0 and j == 0 else 0)) for i in range(n + 12)) for j in range(n + 12))
        + boundS * loss(0, s) + boundU * loss(1, s))

# The conclusion.
assert all(edge(t) < gmin for t in range(2))
assert all(show((sum(residual(s) for s in range(nr)) + sum(missed(z, r) for r in range(nr))) / delta) < 1 for z in range(sides)) and 0 < delta
```

The certificate's arrays, by value or by size: solved = 428; helper: 39 × 1339; size = [466, 1339, 269, 9, 46, 4371, 147, 71, 192, 93, 733284, 14742959, 334, 37026, 180, 47, 262660, 586596, 14231461, 736]; word: 3995841; steplow: 733284; stephigh: 733284; plainwidth: 14009675; uscale: 428; cscale: 428; mixbits: 428; count: 269 × 269; direct = 46; first: 37026; second: 37026; position: 338 × 338; terms: 37026; mixterms: 37026; level: 37026; slot: 37026; stencil: 4 × 180 × 3; skip: 2 × 382 × 47; extent: 382 × 868; base: 382; kept = 37; window: 2 × 237; param: 8.

The calls to `show` printed:

```text
[0.9430078920687211906798538 +/- 1.51e-26]
[0.9430078875809856512672967 +/- 4.51e-28]
```

## Proof

Comments that start with `-->` or `/->` are Lean's own output: what is new in the first goal and its hypotheses before the next tactic, apart from very long entries. In them, … is a subterm that hasn't changed since that goal or hypothesis was last shown.

```lean
/-! ## Gradients, divergences and Laplacians at a point of configuration space -/
noncomputable section
namespace Helium
open Filter Topology
open scoped ContDiff

abbrev Conf (D : ℕ) := Fin 2 → EuclideanSpace ℝ (Fin D)
abbrev Vec (D : ℕ) := Fin 2 × Fin D → ℝ
variable {D : ℕ} {f f' : Conf D → ℝ} {x : Conf D} {g g' : Vec D} {W W' : Conf D → Vec D} {l l' : ℝ}

def unit (d : Fin 2 × Fin D) : Conf D := Pi.single d.1 (EuclideanSpace.single d.2 1)
def grad (f : Conf D → ℝ) (x : Conf D) : Vec D := fun d => fderiv ℝ f x (unit d)
def dvg (W : Conf D → Vec D) (x : Conf D) : ℝ := ∑ d, grad (fun y => W y d) x d

/-- `f` is `C¹` at `x`, with gradient `g`. -/
structure Gr (f : Conf D → ℝ) (x : Conf D) (g : Vec D) : Prop where
  smooth : ContDiffAt ℝ 1 f x
  eq : grad f x = g
/-- `W` is `C¹` at `x`, with divergence `l`. -/
structure Dv (W : Conf D → Vec D) (x : Conf D) (l : ℝ) : Prop where
  smooth : ∀ d, ContDiffAt ℝ 1 (fun y => W y d) x
  eq : dvg W x = l
/-- `f` is smooth at `x`, with gradient `g` and Laplacian `l`. -/
structure Jet (f : Conf D → ℝ) (x : Conf D) (g : Vec D) (l : ℝ) : Prop where
  smooth : ContDiffAt ℝ ∞ f x
  eq : grad f x = g
  lap : dvg (grad f) x = l

lemma dot_nonneg (g : Vec D) : 0 ≤ g ⬝ᵥ g := Finset.sum_nonneg fun _ _ => mul_self_nonneg _

lemma dot_lin (a b : ℝ) (u v : Vec D) :
    (a • u + b • v) ⬝ᵥ (a • u + b • v) = a ^ 2 * (u ⬝ᵥ u) + 2 * a * b * (u ⬝ᵥ v) + b ^ 2 * (v ⬝ᵥ v) := by
  simp only [add_dotProduct, dotProduct_add, smul_dotProduct, dotProduct_smul, smul_eq_mul, dotProduct_comm v u]
  --> ⊢ a * (a * u ⬝ᵥ u + b * u ⬝ᵥ v) + b * (a * u ⬝ᵥ v + b * v ⬝ᵥ v) = …
  ring

lemma Gr.diff (h : Gr f x g) : DifferentiableAt ℝ f x := h.1.differentiableAt one_ne_zero
lemma Gr.cast (h : Gr f x g) (e : g = g') : Gr f x g' := e ▸ h
lemma Gr.const (c : ℝ) : Gr (fun _ => c) x 0 := ⟨contDiffAt_const, by ext; /-> x✝ : Fin 2 × Fin D  ⊢ grad (fun x => c) x x✝ = 0 x✝ -/ simp [grad]⟩
lemma Gr.congr (h : Gr f x g) (e : f' =ᶠ[𝓝 x] f) : Gr f' x g :=
  ⟨h.1.congr_of_eventuallyEq e, by rw [← h.2]; ext; /-> x✝ : Fin 2 × Fin D  ⊢ grad f' x x✝ = grad f x x✝ -/ simp [grad, e.fderiv_eq]⟩
lemma Gr.add (h : Gr f x g) (h' : Gr f' x g') : Gr (fun y => f y + f' y) x (g + g') :=
  ⟨h.1.add h'.1, by rw [← h.2, ← h'.2]; ext; /-> x✝ : Fin 2 × Fin D  ⊢ grad (fun y => f y + f' y) x x✝ = (grad f x + grad f' x) x✝ -/ simp [grad, fderiv_fun_add h.diff h'.diff]⟩
lemma Gr.mul (h : Gr f x g) (h' : Gr f' x g') : Gr (fun y => f y * f' y) x (f x • g' + f' x • g) :=
  ⟨h.1.mul h'.1, by rw [← h.2, ← h'.2]; ext; /-> x✝ : Fin 2 × Fin D  ⊢ grad (fun y => f y * f' y) x x✝ = (f x • grad f' x + f' x • grad f x) x✝ -/ simp [grad, fderiv_fun_mul h.diff h'.diff]⟩
lemma Gr.comp (h : Gr f x g) (k : ℝ → ℝ) {k' : ℝ} (hk : ContDiffAt ℝ 1 k (f x)) (hd : HasDerivAt k k' (f x)) :
    Gr (fun y => k (f y)) x (k' • g) := by
  refine ⟨hk.comp x h.1, ?_⟩
  --> ⊢ grad (fun y => k (f y)) x = k' • g
  have : fderiv ℝ (fun y => k (f y)) x = _ := (hd.comp_hasFDerivAt x h.diff.hasFDerivAt).fderiv
  --> this : fderiv ℝ (fun y => k (f y)) x = k' • fderiv ℝ f x
  rw [← h.2]; ext; /-> x✝ : Fin 2 × Fin D  ⊢ grad (fun y => k (f y)) x x✝ = (k' • grad f x) x✝ -/ simp [grad, this]

lemma Dv.gr (h : Dv W x l) (d) : Gr (fun y => W y d) x (grad (fun y => W y d) x) := ⟨h.1 d, rfl⟩
lemma Dv.cast (h : Dv W x l) (e : l = l') : Dv W x l' := e ▸ h
lemma Dv.of {G : Fin 2 × Fin D → Vec D} (h : ∀ d, Gr (fun y => W y d) x (G d)) : Dv W x (∑ d, G d d) :=
  ⟨fun d => (h d).1, Finset.sum_congr rfl fun d _ => by rw [(h d).2]⟩
lemma Dv.congr (h : Dv W x l) (e : W' =ᶠ[𝓝 x] W) : Dv W' x l :=
  (Dv.of fun d => (h.gr d).congr (e.mono fun _ hy => congrFun hy d)).cast h.2
lemma Dv.zero (e : ∀ᶠ y in 𝓝 x, W y = 0) : Dv W x 0 :=
  ((Dv.of (W := fun _ => 0) fun _ => Gr.const 0).congr e).cast (by simp)
lemma Dv.add (h : Dv W x l) (h' : Dv W' x l') : Dv (fun y => W y + W' y) x (l + l') :=
  (Dv.of (W := fun y => W y + W' y) fun d => (h.gr d).add (h'.gr d)).cast
    (by rw [← h.2, ← h'.2]; /-> ⊢ ∑ d, (grad (fun y => W y d) x + grad (fun y => W' y d) x) d = dvg W x + dvg W' x -/ simp [dvg, Finset.sum_add_distrib])
lemma Dv.smul (h : Dv W x l) (hf : Gr f x g) : Dv (fun y => f y • W y) x (f x * l + W x ⬝ᵥ g) :=
  (Dv.of (W := fun y => f y • W y) fun d => hf.mul (h.gr d)).cast
    (by rw [← h.2]; /-> ⊢ ∑ d, (f x • grad (fun y => W y d) x + W x d • g) d = f x * dvg W x + W x ⬝ᵥ g -/ simp [dvg, Finset.sum_add_distrib, Finset.mul_sum, dotProduct])

lemma Jet.cast (h : Jet f x g l) (e : g = g') (e' : l = l') : Jet f x g' l' := e ▸ e' ▸ h
lemma Jet.fun (h : Jet f x g l) (e : ∀ y, f y = f' y) : Jet f' x g l := funext e ▸ h
lemma Jet.gr (h : Jet f x g l) : Gr f x g := ⟨h.1.of_le (by simp), h.2⟩
lemma Jet.near (h : Jet f x g l) : ∀ᶠ y in 𝓝 x, Gr f y (grad f y) :=
  (h.gr.1.eventually (by simp)).mono fun _ hy => ⟨hy, rfl⟩
lemma Jet.dv (h : Jet f x g l) : Dv (grad f) x l :=
  ⟨fun _ => (h.1.fderiv_right (m := 1) (by decide)).clm_apply contDiffAt_const, h.3⟩
lemma Jet.add (h : Jet f x g l) (h' : Jet f' x g' l') : Jet (fun y => f y + f' y) x (g + g') (l + l') :=
  ⟨h.1.add h'.1, (h.gr.add h'.gr).2,
    ((h.dv.add h'.dv).congr (by filter_upwards [h.near, h'.near] with y a b using (a.add b).2)).2⟩
lemma Jet.mul (h : Jet f x g l) (h' : Jet f' x g' l') :
    Jet (fun y => f y * f' y) x (f x • g' + f' x • g) (f x * l' + f' x * l + 2 * (g ⬝ᵥ g')) := by
  refine ⟨h.1.mul h'.1, (h.gr.mul h'.gr).2, ((((h'.dv.smul h.gr).add (h.dv.smul h'.gr)).congr ?_).cast ?_).2⟩
  --> ⊢ (grad fun y => f y * f' y) =ᶠ[𝓝 x] fun y => f y • grad f' y + f' y • grad f y
  · filter_upwards [h.near, h'.near] with y a b using (a.mul b).2
  --> ⊢ f x * l' + grad f' x ⬝ᵥ g + (f' x * l + grad f x ⬝ᵥ g') = f x * l' + f' x * l + 2 * g ⬝ᵥ g'
  · rw [h.2, h'.2, dotProduct_comm g' g]; /-> ⊢ f x * l' + g ⬝ᵥ g' + (f' x * l + g ⬝ᵥ g') = f x * l' + f' x * l + 2 * g ⬝ᵥ g' -/ ring
lemma Jet.comp (h : Jet f x g l) (k k' : ℝ → ℝ) {k'' : ℝ} (hk : ContDiffAt ℝ ∞ k (f x))
    (h1 : ∀ᶠ t in 𝓝 (f x), HasDerivAt k (k' t) t) (h2 : HasDerivAt k' k'' (f x)) :
    Jet (fun y => k (f y)) x (k' (f x) • g) (k' (f x) * l + k'' * (g ⬝ᵥ g)) := by
  have hk1 : ContDiffAt ℝ 1 k (f x) := hk.of_le (by simp)
  have hk' : ContDiffAt ℝ 1 k' (f x) :=
    ((hk.fderiv_right (m := 1) (by decide)).clm_apply (contDiffAt_const (c := (1 : ℝ)))).congr_of_eventuallyEq
      (h1.mono fun t ht => ht.deriv.symm)
  refine ⟨hk.comp x h.1, (h.gr.comp k hk1 h1.self_of_nhds).2, (((h.dv.smul (h.gr.comp k' hk' h2)).congr ?_).cast ?_).2⟩
  --> ⊢ (grad fun y => k (f y)) =ᶠ[𝓝 x] fun y => k' (f y) • grad f y
  · filter_upwards [h.near, h.1.continuousAt.eventually (h1.and (hk1.eventually (by simp)))] with y a b
    --> y : Conf D;  a : Gr f y (grad f y);  b : HasDerivAt k (k' (f y)) (f y) ∧ ContDiffAt ℝ 1 k (f y)
    --> ⊢ grad (fun y => k (f y)) y = k' (f y) • grad f y
    exact (a.comp k b.2 b.1).2
  --> ⊢ k' (f x) * l + grad f x ⬝ᵥ k'' • g = k' (f x) * l + k'' * g ⬝ᵥ g
  · simp [h.2]
lemma Jet.affine (h : Jet f x g l) (a b : ℝ) : Jet (fun y => a * f y + b) x (a • g) (a * l) :=
  (h.comp (fun t => a * t + b) (fun _ => a) (by fun_prop)
    (.of_forall fun t => by simpa using ((hasDerivAt_id t).const_mul a).add_const b) (hasDerivAt_const _ _)).cast rfl (by simp)

lemma continuous_grad (h : ContDiff ℝ 1 f) : Continuous (grad f) :=
  continuous_pi fun _ => (h.continuous_fderiv one_ne_zero).clm_apply continuous_const

instance : (volume : Measure (Conf D)).IsAddHaarMeasure := Measure.pi.isAddHaarMeasure _

/-- The commutator of the momentum with a vector field: a divergence integrates to zero. -/
lemma integral_dvg (h : ∀ x, ∃ l, Dv W x l) {K : Set (Conf D)} (hK : IsCompact K) (h0 : ∀ x ∉ K, W x = 0) :
    Integrable (dvg W) ∧ ∫ x, dvg W x = 0 := by
  have hs (d) : ContDiff ℝ 1 fun y => W y d := contDiff_iff_contDiffAt.2 fun x => (h x).choose_spec.1 d
  have hc (d) : HasCompactSupport fun y => W y d := .intro hK fun x hx => by simp [h0 x hx]
  have hi (d) : Integrable fun x => grad (fun y => W y d) x d :=
    ((continuous_apply d).comp (continuous_grad (hs d))).integrable_of_hasCompactSupport ((hc d).fderiv_apply ℝ _)
  refine ⟨integrable_finsetSum _ fun d _ => hi d, ?_⟩
  --> ⊢ ∫ (x : Conf D), dvg W x = 0
  unfold dvg
  --> ⊢ ∫ (x : Conf D), ∑ d, grad (fun y => W y d) x d = 0
  rw [integral_finsetSum _ fun d _ => hi d]
  --> ⊢ ∑ i, ∫ (a : Conf D), grad (fun y => W y i) a i = 0
  refine Finset.sum_eq_zero fun d _ => ?_
  --> d : Fin 2 × Fin D;  x✝ : d ∈ Finset.univ  ⊢ ∫ (a : Conf D), grad (fun y => W y d) a d = 0
  have := integral_mul_fderiv_eq_neg_fderiv_mul_of_integrable (μ := volume) (f := fun _ : Conf D => (1 : ℝ))
    (g := fun y => W y d) (v := unit d) (by simp) (by simpa [grad] using hi d)
    (by simpa using (hs d).continuous.integrable_of_hasCompactSupport (hc d)) (by simp)
    (fun x _ => (hs d).differentiable one_ne_zero x)
  --> this : ∫ (x : Conf D), 1 * (fderiv ℝ (fun y => W y d) x) (unit d) = -∫ (x : Conf D), (fderiv ℝ (fun x => 1) x) (unit d) * W x d
  simpa [grad] using this

/-! ## The distances to the four planes `x₁ = 0`, `x₂ = 0` and `x₁ = ±x₂` -/
def lin (c s : ℝ) : Conf D →L[ℝ] EuclideanSpace ℝ (Fin D) := c • .proj 0 + s • .proj 1
lemma lin_apply (c s : ℝ) : lin c s x = c • x 0 + s • x 1 := rfl
def nv (c s : ℝ) (x : Conf D) : Vec D := fun d => ![c, s] d.1 * lin c s x d.2

lemma lin_unit (c s : ℝ) (d : Fin 2 × Fin D) : lin c s (unit d) = ![c, s] d.1 • EuclideanSpace.single d.2 1 := by
  obtain ⟨i, k⟩ := d
  --> i : Fin 2;  k : Fin D
  --> ⊢ (lin c s) (unit (i, k)) = ![c, s] (i, k).1 • EuclideanSpace.single (i, k).2 1
  fin_cases i <;> simp [lin_apply, unit]

lemma nv_dot (c s c' s' : ℝ) : nv c s x ⬝ᵥ nv c' s' x = (c * c' + s * s') * inner ℝ (lin c s x) (lin c' s' x) := by
  simp only [dotProduct, Fintype.sum_prod_type, Fin.sum_univ_two, nv, PiLp.inner_apply, Finset.mul_sum, ← Finset.sum_add_distrib]
  --> ⊢ ∑ x_1, (![c, s] 0 * ((lin c s) x).ofLp x_1 * (![c', s'] 0 * ((lin c' s') x).ofLp x_1) + ![c, s] 1 * ((lin c s) x).ofLp x_1 * (![c', s'] 1 * ((lin c' s') x).ofLp x_1)) = ∑ i, (c * c' + s * s') * inner ℝ (((lin c s) x).ofLp i) (((lin c' s') x).ofLp i)
  refine Finset.sum_congr rfl fun k _ => ?_
  --> k : Fin D;  x✝ : k ∈ Finset.univ
  --> ⊢ ![c, s] 0 * ((lin c s) x).ofLp k * (![c', s'] 0 * ((lin c' s') x).ofLp k) + ![c, s] 1 * ((lin c s) x).ofLp k * (![c', s'] 1 * ((lin c' s') x).ofLp k) = (c * c' + s * s') * inner ℝ (((lin c s) x).ofLp k) (((lin c' s') x).ofLp k)
  simp; /-> ⊢ c * ((lin c s) x).ofLp k * (c' * ((lin c' s') x).ofLp k) + s * ((lin c s) x).ofLp k * (s' * ((lin c' s') x).ofLp k) = (c * c' + s * s') * (((lin c' s') x).ofLp k * ((lin c s) x).ofLp k) -/ ring

lemma jet_sq {c s : ℝ} (h : c * c + s * s = 1) : Jet (fun y => ‖lin c s y‖ ^ 2) x ((2 : ℝ) • nv c s x) (2 * D) := by
  have e : grad (fun y : Conf D => ‖lin c s y‖ ^ 2) = fun y => (2 : ℝ) • nv c s y := by
    ext y d
    --> y : Conf D;  d : Fin 2 × Fin D  ⊢ grad (fun y => ‖(lin c s) y‖ ^ 2) y d = (2 • nv c s y) d
    simp [grad, ((lin c s).hasFDerivAt (x := y)).norm_sq.fderiv, lin_unit, nv, EuclideanSpace.inner_single_right]
  refine ⟨((lin c s).contDiff.norm_sq ℝ).contDiffAt, by rw [e], ?_⟩
  --> ⊢ dvg (grad fun y => ‖(lin c s) y‖ ^ 2) x = 2 * ↑D
  have k (d : Fin 2 × Fin D) : grad (fun y => ((2 : ℝ) • nv c s y) d) x d = 2 * (![c, s] d.1 * ![c, s] d.1) := by
    have : fderiv ℝ (fun y => ((2 : ℝ) • nv c s y) d) x = _ :=
      ((((EuclideanSpace.proj d.2).comp (lin c s)).hasFDerivAt.const_mul (![c, s] d.1)).const_mul (2 : ℝ)).fderiv
    --> this : fderiv ℝ (fun y => (2 • nv c s y) d) x = 2 • ![c, s] d.1 • EuclideanSpace.proj d.2 ∘SL lin c s
    simp only [grad, this]
    --> ⊢ (2 • ![c, s] d.1 • EuclideanSpace.proj d.2 ∘SL lin c s) (unit d) = 2 * (![c, s] d.1 * ![c, s] d.1)
    simp [lin_unit]
  rw [e]
  --> ⊢ dvg (fun y => 2 • nv c s y) x = 2 * ↑D
  simp only [dvg, k]
  --> ⊢ ∑ x, 2 * (![c, s] x.1 * ![c, s] x.1) = 2 * ↑D
  simp [Fintype.sum_prod_type]
  --> ⊢ ↑D * (2 * (c * c)) + ↑D * (2 * (s * s)) = 2 * ↑D
  linear_combination 2 * D * h

lemma jet_norm {c s : ℝ} (h : c * c + s * s = 1) (hx : 0 < ‖lin c s x‖) :
    Jet (fun y => ‖lin c s y‖) x (‖lin c s x‖⁻¹ • nv c s x) ((D - 1) / ‖lin c s x‖) := by
  have h0 : ‖lin c s x‖ ^ 2 ≠ 0 := by positivity
  refine (((jet_sq h).comp Real.sqrt (fun t => 1 / (2 * √t)) (Real.contDiffAt_sqrt h0)
    ((eventually_ne_nhds h0).mono fun t ht => Real.hasDerivAt_sqrt ht)
    ((hasDerivAt_const _ _).fun_div ((Real.hasDerivAt_sqrt h0).const_mul 2) (by positivity))).fun (by simp)).cast ?_ ?_
  --> ⊢ (1 / (2 * √(‖(lin c s) x‖ ^ 2))) • 2 • nv c s x = ‖(lin c s) x‖⁻¹ • nv c s x
  · rw [smul_smul, Real.sqrt_sq hx.le]; congr 1; /-> ⊢ 1 / (2 * ‖(lin c s) x‖) * 2 = ‖(lin c s) x‖⁻¹ -/ field_simp
  --> ⊢ 1 / (2 * √(‖(lin c s) x‖ ^ 2)) * (2 * ↑D) + (0 * (2 * √(‖(lin c s) x‖ ^ 2)) - 1 * (2 * (1 / (2 * √(‖(lin c s) x‖ ^ 2))))) / (2 * √(‖(lin c s) x‖ ^ 2)) ^ 2 * 2 • nv c s x ⬝ᵥ 2 • nv c s x = (↑D - 1) / ‖(lin c s) x‖
  · simp only [smul_dotProduct, dotProduct_smul, nv_dot, h, real_inner_self_eq_norm_sq, Real.sqrt_sq hx.le, smul_eq_mul]
    --> ⊢ 1 / (2 * ‖(lin c s) x‖) * (2 * ↑D) + (0 * (2 * ‖(lin c s) x‖) - 1 * (2 * (1 / (2 * ‖(lin c s) x‖)))) / (2 * ‖(lin c s) x‖) ^ 2 * (2 * (2 * (1 * ‖(lin c s) x‖ ^ 2))) = (↑D - 1) / ‖(lin c s) x‖
    field_simp; /-> ⊢ ↑D + (2 * ‖(lin c s) x‖ ^ 2 * 0 - 1) = ↑D - 1 -/ ring

def hh : ℝ := √2 / 2
lemma hh_sq : hh * hh = 1 / 2 := by unfold hh; /-> ⊢ √2 / 2 * (√2 / 2) = 1 / 2 -/ nlinarith [Real.mul_self_sqrt (show (0 : ℝ) ≤ 2 by norm_num)]
lemma hh_pos : 0 < hh := by unfold hh; /-> ⊢ 0 < √2 / 2 -/ positivity
def cs : Fin 4 → ℝ := ![1, 0, hh, hh]
def sn : Fin 4 → ℝ := ![0, 1, hh, -hh]
lemma cs_sn (j) : cs j * cs j + sn j * sn j = 1 := by fin_cases j <;> norm_num [cs, sn, hh_sq]
/-- `r₁`, `r₂`, `|x₁ + x₂|/√2` and `r₁₂/√2`. -/
def rr (j : Fin 4) (x : Conf D) : ℝ := ‖lin (cs j) (sn j) x‖
def uu (j : Fin 4) (x : Conf D) : Vec D := (rr j x)⁻¹ • nv (cs j) (sn j) x
def Good (x : Conf D) : Prop := ∀ j, 0 < rr j x
def pot (Z : ℝ) (x : Conf D) : ℝ := hh * (rr 3 x)⁻¹ - Z * (rr 0 x)⁻¹ - Z * (rr 1 x)⁻¹

@[fun_prop] lemma continuous_rr (j) : Continuous (rr (D := D) j) := by unfold rr; /-> ⊢ Continuous fun x => ‖(lin (cs j) (sn j)) x‖ -/ fun_prop
lemma isOpen_good : IsOpen {x : Conf D | Good x} := by
  simp only [Good, Set.ofPred_forall]
  --> ⊢ IsOpen (⋂ i, {x | 0 < rr i x})
  exact isOpen_iInter_of_finite fun j => isOpen_lt continuous_const (continuous_rr j)
lemma Good.jet (h : Good x) (j) : Jet (rr j) x (uu j x) ((D - 1) / rr j x) := jet_norm (cs_sn j) (h j)
lemma Good.unit (h : Good x) (j) : uu j x ⬝ᵥ uu j x = 1 := by
  have := h j
  --> this : 0 < rr j x
  simp only [uu, smul_dotProduct, dotProduct_smul, nv_dot, cs_sn, real_inner_self_eq_norm_sq, smul_eq_mul, rr] at *
  --> this : 0 < ‖(lin (cs j) (sn j)) x‖
  --> ⊢ ‖(lin (cs j) (sn j)) x‖⁻¹ * (‖(lin (cs j) (sn j)) x‖⁻¹ * (1 * ‖(lin (cs j) (sn j)) x‖ ^ 2)) = 1
  field_simp

end Helium
end

/-! ## From pointwise inequalities to bounds on the energy -/
noncomputable section
namespace Helium
open Filter Topology
open scoped ContDiff
variable {D : ℕ}

/-- A reflection of the two electrons' coordinates. -/
def reflect {c s : ℝ} (h : c * c + s * s = 1) : Conf D ≃L[ℝ] EuclideanSpace ℝ (Fin D) × EuclideanSpace ℝ (Fin D) :=
  LinearEquiv.toContinuousLinearEquiv
    { ((lin c s).prod (lin s (-c)) : Conf D →L[ℝ] _).toLinearMap with
      invFun := fun p => ![c • p.1 + s • p.2, s • p.1 - c • p.2]
      left_inv := fun x => by
        --> ⊢ (fun p => ![c • p.1 + s • p.2, s • p.1 - c • p.2]) ((↑((lin c s).prod (lin s (-c)))).toFun x) = x
        funext i
        --> i : Fin (Nat.succ 1)
        --> ⊢ (fun p => ![c • p.1 + s • p.2, s • p.1 - c • p.2]) ((↑((lin c s).prod (lin s (-c)))).toFun x) i = x i
        fin_cases i <;> simp [lin_apply] <;> match_scalars <;> linarith
      right_inv := fun p => by
        --> ⊢ (↑((lin c s).prod (lin s (-c)))).toFun ((fun p => ![c • p.1 + s • p.2, s • p.1 - c • p.2]) p) = p
        refine Prod.ext ?_ ?_ <;> simp [lin_apply] <;> match_scalars <;> linarith }

lemma rr_singular (hD : 3 ≤ D) (j) : (∀ᵐ x : Conf D, 0 < rr j x) ∧ ∀ k ≤ 2, LocallyIntegrable fun x : Conf D => (rr j x)⁻¹ ^ k := by
  let e := reflect (D := D) (cs_sn j)
  have : NeZero D := ⟨by omega⟩
  let μ : Measure (EuclideanSpace ℝ (Fin D) × EuclideanSpace ℝ (Fin D)) := volume.prod volume
  obtain ⟨c, hc⟩ : ∃ c : NNReal, volume.map e = c • μ := ⟨_, Measure.isAddLeftInvariant_eq_smul _ _⟩
  constructor
  --> ⊢ ∀ᵐ (x : Conf D), 0 < rr j x
  · have : ∀ᵐ p ∂volume.map e, p.1 ≠ 0 := by
      rw [hc]
      --> ⊢ ∀ᵐ (p : EuclideanSpace ℝ (Fin D) × EuclideanSpace ℝ (Fin D)) ∂c • μ, p.1 ≠ 0
      exact Measure.ae_smul_measure (Measure.quasiMeasurePreserving_fst.ae (Measure.ae_ne volume 0)) _
    exact (ae_of_ae_map e.continuous.aemeasurable this).mono fun x hx => norm_pos_iff.2 hx
  --> ⊢ ∀ k ≤ 2, LocallyIntegrable (fun x => (rr j x)⁻¹ ^ k) volume
  · intro k hk
    --> k : ℕ;  hk : k ≤ 2
    have h1 : LocallyIntegrable fun v : EuclideanSpace ℝ (Fin D) => ‖v‖⁻¹ ^ k :=
      locallyIntegrable_of_norm_le_rpow (C := 1) (α := k) (by simp; omega) (by simp; /-> ⊢ k < D -/ omega)
        (.of_forall fun v => by simp) (by apply Measurable.aestronglyMeasurable; /-> ⊢ Measurable fun v => ‖v‖⁻¹ ^ k -/ fun_prop)
    have h2 : LocallyIntegrable (fun p => ‖p.1‖⁻¹ ^ k) (volume.map e) := by
      rw [hc, locallyIntegrable_iff]
      --> ⊢ ∀ (k_1 : Set (EuclideanSpace ℝ (Fin D) × EuclideanSpace ℝ (Fin D))), IsCompact k_1 → IntegrableOn (fun p => ‖p.1‖⁻¹ ^ k) k_1 (c • μ)
      intro K hK
      --> K : Set (EuclideanSpace ℝ (Fin D) × EuclideanSpace ℝ (Fin D));  hK : IsCompact K
      --> ⊢ IntegrableOn (fun p => ‖p.1‖⁻¹ ^ k) K (c • μ)
      refine IntegrableOn.mono_set ?_ Set.subset_fst_image_prod_snd_image
      --> ⊢ IntegrableOn (fun p => ‖p.1‖⁻¹ ^ k) ((Prod.fst '' K) ×ˢ (Prod.snd '' K)) (c • μ)
      rw [IntegrableOn, Measure.restrict_smul, ← Measure.prod_restrict]
      --> ⊢ Integrable (fun p => ‖p.1‖⁻¹ ^ k) (c • (volume.restrict (Prod.fst '' K)).prod (volume.restrict (Prod.snd '' K)))
      have := isFiniteMeasure_restrict.2 ((hK.image continuous_snd).measure_ne_top (μ := volume))
      --> this : IsFiniteMeasure (volume.restrict (Prod.snd '' K))
      exact ((h1.integrableOn_isCompact (hK.image continuous_fst)).comp_fst _).smul_measure_nnreal
    exact (locallyIntegrable_map_homeomorph e.toHomeomorph).1 h2

lemma ae_good (hD : 3 ≤ D) : ∀ᵐ x : Conf D, Good x := ae_all_iff.2 fun j => (rr_singular hD j).1

lemma pot_integrable (hD : 3 ≤ D) (Z E : ℝ) : LocallyIntegrable fun x : Conf D => pot Z x - E := by
  have h (j) (c : ℝ) : LocallyIntegrable fun x : Conf D => c * (rr j x)⁻¹ := by
    have := (rr_singular hD j).2 1 (by norm_num)
    --> this : LocallyIntegrable (fun x => (rr j x)⁻¹ ^ 1) volume
    simp only [pow_one] at this
    --> this : LocallyIntegrable (fun x => (rr j x)⁻¹) volume
    exact this.smul c
  exact (((h 3 hh).sub (h 0 Z)).sub (h 1 Z)).sub (locallyIntegrable_const E)

/-- Cutoffs that remove the four planes, at no cost in the limit. -/
lemma cutoffs (hD : 3 ≤ D) : ∃ (χ : ℕ → Conf D → ℝ) (B : Conf D → ℝ), LocallyIntegrable B ∧
    (∀ n, ContDiff ℝ ∞ (χ n)) ∧ (∀ n x, χ n x ^ 2 ≤ 1) ∧ (∀ n x, ¬Good x → ∀ᶠ y in 𝓝 x, χ n y = 0) ∧
    (∀ x, Good x → ∀ᶠ n in atTop, χ n x = 1 ∧ grad (χ n) x = 0) ∧ ∀ n x, Good x → grad (χ n) x ⬝ᵥ grad (χ n) x ≤ B x := by
  let σ : ℝ → ℝ := fun t => Real.smoothTransition (t - 1)
  have hσ : ContDiff ℝ ∞ σ := Real.smoothTransition.contDiff.comp (by fun_prop)
  have σ0 (t) (h : t < 1) : σ =ᶠ[𝓝 t] fun _ => 0 :=
    (eventually_lt_nhds h).mono fun u hu => Real.smoothTransition.zero_of_nonpos (by linarith)
  --> σ0 : ∀ t < 1, σ =ᶠ[𝓝 t] fun x => 0
  have σ1 (t) (h : 2 < t) : σ =ᶠ[𝓝 t] fun _ => 1 :=
    (eventually_gt_nhds h).mono fun u hu => Real.smoothTransition.one_of_one_le (by linarith)
  --> σ1 : ∀ (t : ℝ), 2 < t → σ =ᶠ[𝓝 t] fun x => 1
  obtain ⟨C, hC⟩ : ∃ C, ∀ t, ‖(deriv σ t * t) ^ 2‖ ≤ C := by
    have := hσ.continuous_deriv (by simp)
    --> this : Continuous (deriv σ)
    refine Continuous.bounded_above_of_compact_support (by fun_prop) (.intro (isCompact_Icc (a := 1) (b := 2)) fun t ht => ?_)
    --> t : ℝ;  ht : t ∉ Set.Icc 1 2  ⊢ (deriv σ t * t) ^ 2 = 0
    rcases not_and_or.1 ht with h | h
    --> h : ¬1 ≤ t
    · simp [(σ0 t (not_le.1 h)).deriv_eq]
    --> h : ¬t ≤ 2
    · simp [(σ1 t (not_le.1 h)).deriv_eq]
  let p : Conf D → ℝ := fun x => rr 0 x * rr 1 x * rr 2 x * rr 3 x
  have off (n : ℕ) (x) (h : ¬Good x) : ∀ᶠ y in 𝓝 x, σ (n * p y) = 0 := by
    have : p x = 0 := by
      obtain ⟨j, hj⟩ := not_forall.1 h
      --> j : Fin 4;  hj : ¬0 < rr j x
      exact (Fin.prod_univ_four fun j => rr j x).symm.trans
        (Finset.prod_eq_zero (Finset.mem_univ j) (le_antisymm (not_lt.1 hj) (norm_nonneg _)))
    exact (show Continuous fun y => n * p y by fun_prop).continuousAt.eventually (σ0 _ (by simp [this]))
  have gr (n : ℕ) (x) (h : Good x) : grad (fun y => σ (n * p y)) x = (deriv σ (n * p x) * (n * p x)) •
      (((rr 0 x)⁻¹ • uu 0 x + (rr 1 x)⁻¹ • uu 1 x) + ((rr 2 x)⁻¹ • uu 2 x + (rr 3 x)⁻¹ • uu 3 x)) := by
    refine (((Gr.const (n : ℝ)).mul ((((h.jet 0).gr.mul (h.jet 1).gr).mul (h.jet 2).gr).mul (h.jet 3).gr)).comp σ
      (hσ.of_le (by simp)).contDiffAt (hσ.differentiable (by simp) _).hasDerivAt).2.trans ?_
    --> ⊢ deriv σ (↑n * (rr 0 x * rr 1 x * rr 2 x * rr 3 x)) • (↑n • ((rr 0 x * rr 1 x * rr 2 x) • uu 3 x + rr 3 x • ((rr 0 x * rr 1 x) • uu 2 x + rr 2 x • (rr 0 x • uu 1 x + rr 1 x • uu 0 x))) + (rr 0 x * rr 1 x * rr 2 x * rr 3 x) • 0) = …
    have := h 0; have := h 1; have := h 2; have := h 3
    --> this✝² : 0 < rr 0 x;  this✝¹ : 0 < rr 1 x;  this✝ : 0 < rr 2 x;  this : 0 < rr 3 x
    simp only [p, smul_zero, add_zero]
    --> ⊢ … • … = (deriv σ (↑n * (rr 0 x * rr 1 x * rr 2 x * rr 3 x)) * (↑n * (rr 0 x * rr 1 x * rr 2 x * rr 3 x))) • …
    generalize deriv σ _ = d
    --> d : ℝ  ⊢ d • … = (d * …) • …
    match_scalars <;> field_simp
  have hi (j) := (rr_singular hD j).2 2 le_rfl
  --> hi : ∀ (j : Fin 4), LocallyIntegrable (fun x => (rr j x)⁻¹ ^ 2) volume
  refine ⟨fun n x => σ (n * p x), fun x => C * (4 * ((rr 0 x)⁻¹ ^ 2 + (rr 1 x)⁻¹ ^ 2 + (rr 2 x)⁻¹ ^ 2 + (rr 3 x)⁻¹ ^ 2)),
    (((((hi 0).add (hi 1)).add (hi 2)).add (hi 3)).smul (4 : ℝ)).smul C, fun n => ?_, fun n x => ?_, off, fun x h => ?_, fun n x h => ?_⟩
  --> n : ℕ  ⊢ ContDiff ℝ ∞ ((fun n x => σ (↑n * p x)) n)
  · refine contDiff_iff_contDiffAt.2 fun x => ?_
    --> x : Conf D  ⊢ ContDiffAt ℝ ∞ ((fun n x => σ (↑n * p x)) n) x
    by_cases h : Good x
    --> h : Good x
    · exact hσ.contDiffAt.comp x (contDiffAt_const.mul ((((h.jet 0).mul (h.jet 1)).mul (h.jet 2)).mul (h.jet 3)).1)
    --> h : ¬Good x
    · exact contDiffAt_const.congr_of_eventuallyEq (off n x h)
  --> n : ℕ;  x : Conf D  ⊢ (fun n x => σ (↑n * p x)) n x ^ 2 ≤ 1
  · exact pow_le_one₀ (Real.smoothTransition.nonneg _) (Real.smoothTransition.le_one _)
  --> x : Conf D;  h : Good x
  --> ⊢ ∀ᶠ (n : ℕ) in atTop, (fun n x => σ (↑n * p x)) n x = 1 ∧ grad ((fun n x => σ (↑n * p x)) n) x = 0
  · have hp : 0 < p x := mul_pos (mul_pos (mul_pos (h 0) (h 1)) (h 2)) (h 3)
    filter_upwards [(tendsto_natCast_atTop_atTop.atTop_mul_const hp).eventually_gt_atTop 2] with n hn
    --> n : ℕ;  hn : 2 < ↑n * p x  ⊢ σ (↑n * p x) = 1 ∧ grad (fun x => σ (↑n * p x)) x = 0
    exact ⟨(σ1 _ hn).self_of_nhds, by rw [gr n x h, (σ1 _ hn).deriv_eq]; /-> ⊢ (deriv (fun x => 1) (↑n * p x) * (↑n * p x)) • ((rr 0 x)⁻¹ • uu 0 x + (rr 1 x)⁻¹ • uu 1 x + ((rr 2 x)⁻¹ • uu 2 x + (rr 3 x)⁻¹ • uu 3 x)) = 0 -/ simp⟩
  --> n : ℕ;  x : Conf D;  h : Good x
  --> ⊢ grad ((fun n x => σ (↑n * p x)) n) x ⬝ᵥ grad ((fun n x => σ (↑n * p x)) n) x ≤ (fun x => C * (4 * ((rr 0 x)⁻¹ ^ 2 + (rr 1 x)⁻¹ ^ 2 + (rr 2 x)⁻¹ ^ 2 + (rr 3 x)⁻¹ ^ 2))) x
  · rw [gr n x h, smul_dotProduct, dotProduct_smul, smul_smul, ← sq]
    --> ⊢ (deriv σ (↑n * p x) * (↑n * p x)) ^ 2 • (((rr 0 x)⁻¹ • uu 0 x + (rr 1 x)⁻¹ • uu 1 x + ((rr 2 x)⁻¹ • uu 2 x + (rr 3 x)⁻¹ • uu 3 x)) ⬝ᵥ ((rr 0 x)⁻¹ • uu 0 x + (rr 1 x)⁻¹ • uu 1 x + ((rr 2 x)⁻¹ • uu 2 x + (rr 3 x)⁻¹ • uu 3 x))) ≤ …
    refine mul_le_mul ((Real.le_norm_self _).trans (hC _)) ?_ (dot_nonneg _) ((norm_nonneg _).trans (hC 0))
    --> ⊢ ((rr 0 x)⁻¹ • uu 0 x + (rr 1 x)⁻¹ • uu 1 x + ((rr 2 x)⁻¹ • uu 2 x + (rr 3 x)⁻¹ • uu 3 x)) ⬝ᵥ ((rr 0 x)⁻¹ • uu 0 x + (rr 1 x)⁻¹ • uu 1 x + ((rr 2 x)⁻¹ • uu 2 x + (rr 3 x)⁻¹ • uu 3 x)) ≤ 4 * ((rr 0 x)⁻¹ ^ 2 + (rr 1 x)⁻¹ ^ 2 + (rr 2 x)⁻¹ ^ 2 + (rr 3 x)⁻¹ ^ 2)
    have two (u v : Vec D) : (u + v) ⬝ᵥ (u + v) ≤ 2 * (u ⬝ᵥ u) + 2 * (v ⬝ᵥ v) := by
      have a := dot_lin 1 1 u v; have b := dot_lin 1 (-1) u v ▸ dot_nonneg _
      --> a : (1 • u + 1 • v) ⬝ᵥ (1 • u + 1 • v) = 1 ^ 2 * u ⬝ᵥ u + 2 * 1 * 1 * u ⬝ᵥ v + 1 ^ 2 * v ⬝ᵥ v
      --> b : 0 ≤ 1 ^ 2 * u ⬝ᵥ u + 2 * 1 * -1 * u ⬝ᵥ v + (-1) ^ 2 * v ⬝ᵥ v
      simp only [one_smul] at a; /-> a : (u + v) ⬝ᵥ (u + v) = 1 ^ 2 * u ⬝ᵥ u + 2 * 1 * 1 * u ⬝ᵥ v + 1 ^ 2 * v ⬝ᵥ v -/ linarith
    have one (j) : ((rr j x)⁻¹ • uu j x) ⬝ᵥ ((rr j x)⁻¹ • uu j x) = (rr j x)⁻¹ ^ 2 := by simp [h.unit, sq]
    refine (two _ _).trans ?_
    --> ⊢ 2 * ((rr 0 x)⁻¹ • uu 0 x + (rr 1 x)⁻¹ • uu 1 x) ⬝ᵥ ((rr 0 x)⁻¹ • uu 0 x + (rr 1 x)⁻¹ • uu 1 x) + 2 * … ⬝ᵥ … ≤ …
    linarith [two ((rr 0 x)⁻¹ • uu 0 x) ((rr 1 x)⁻¹ • uu 1 x), two ((rr 2 x)⁻¹ • uu 2 x) ((rr 3 x)⁻¹ • uu 3 x), one 0, one 1, one 2, one 3]

/-- The density of `⟨ψ, (H - E) ψ⟩`. -/
def form (Z E : ℝ) (ψ : Conf D → ℝ) (x : Conf D) : ℝ := grad ψ x ⬝ᵥ grad ψ x / 2 + (pot Z x - E) * ψ x ^ 2
def Above (D : ℕ) (Z E : ℝ) : Prop := ∀ ψ : Conf D → ℝ, ContDiff ℝ ∞ ψ → HasCompactSupport ψ → 0 ≤ ∫ x, form Z E ψ x

section
variable {ψ : Conf D → ℝ} (h : ContDiff ℝ ∞ ψ) (hc : HasCompactSupport ψ)
include h hc
lemma integrable_mul_sq {B : Conf D → ℝ} (hB : LocallyIntegrable B) : Integrable fun x => B x * ψ x ^ 2 :=
  hB.integrable_smul_right_of_hasCompactSupport (h.continuous.pow 2) (hc.comp_left (g := fun t => t ^ 2) (by simp))
lemma integrable_kinetic : Integrable fun x => grad ψ x ⬝ᵥ grad ψ x := by
  have := continuous_grad (h.of_le (by simp))
  --> this : Continuous (grad ψ)
  exact (this.dotProduct this).integrable_of_hasCompactSupport
    ((hc.fderiv ℝ).comp_left (g := fun L : Conf D →L[ℝ] ℝ => ∑ d, L (unit d) * L (unit d)) (by simp))
lemma integrable_form (hD : 3 ≤ D) (Z E) : Integrable (form Z E ψ) :=
  ((integrable_kinetic h hc).div_const 2).add (integrable_mul_sq h hc (pot_integrable hD Z E))
end

/-- **The sum of squares.** `H - E = ½ (∇ + W)†(∇ + W) + (V + ½ div W - ½ |W|² - E)`. -/
theorem sum_of_squares (hD : 3 ≤ D) {Z E : ℝ} (W : Conf D → Vec D)
    (hW : ∀ x, Good x → ∃ l, Dv W x l ∧ E ≤ pot Z x + (l - W x ⬝ᵥ W x) / 2) : Above D Z E := by
  intro ψ h hc
  --> ψ : Conf D → ℝ;  h : ContDiff ℝ ∞ ψ;  hc : HasCompactSupport ψ  ⊢ 0 ≤ ∫ (x : Conf D), form Z E ψ x
  obtain ⟨χ, B, hB, smooth, le1, off, on, bound⟩ := cutoffs hD
  --> χ : ℕ → Conf D → ℝ;  B : Conf D → ℝ;  hB : LocallyIntegrable B volume
  --> smooth : ∀ (n : ℕ), ContDiff ℝ ∞ (χ n);  le1 : ∀ (n : ℕ) (x : Conf D), χ n x ^ 2 ≤ 1
  --> off : ∀ (n : ℕ) (x : Conf D), ¬Good x → ∀ᶠ (y : Conf D) in 𝓝 x, χ n y = 0
  --> on : ∀ (x : Conf D), Good x → ∀ᶠ (n : ℕ) in atTop, χ n x = 1 ∧ grad (χ n) x = 0
  --> bound : ∀ (n : ℕ) (x : Conf D), Good x → grad (χ n) x ⬝ᵥ grad (χ n) x ≤ B x
  have gr {f : Conf D → ℝ} (h : ContDiff ℝ ∞ f) (x) : Gr f x (grad f x) := ⟨(h.of_le (by simp)).contDiffAt, rfl⟩
  have hi (n) := integrable_form ((smooth n).mul h) hc.mul_left hD Z E
  --> hi : ∀ (n : ℕ), Integrable (form Z E fun x => χ n x * ψ x) volume
  refine ge_of_tendsto' (tendsto_integral_of_dominated_convergence (F := fun n => form Z E fun x => χ n x * ψ x)
    (fun x => grad ψ x ⬝ᵥ grad ψ x + B x * ψ x ^ 2 + |(pot Z x - E) * ψ x ^ 2|) (fun n => (hi n).1)
    (((integrable_kinetic h hc).add (integrable_mul_sq h hc hB)).add (integrable_mul_sq h hc (pot_integrable hD Z E)).abs)
    (fun n => ?_) ?_) fun n => ?_
  --> n : ℕ
  --> ⊢ ∀ᵐ (a : Conf D), ‖form Z E (fun x => χ n x * ψ x) a‖ ≤ grad ψ a ⬝ᵥ grad ψ a + B a * ψ a ^ 2 + |(pot Z a - E) * ψ a ^ 2|
  · filter_upwards [ae_good hD] with x hx
    --> x : Conf D;  hx : Good x
    --> ⊢ ‖form Z E (fun x => χ n x * ψ x) x‖ ≤ grad ψ x ⬝ᵥ grad ψ x + B x * ψ x ^ 2 + |(pot Z x - E) * ψ x ^ 2|
    refine (abs_add_le _ _).trans (add_le_add ?_ ?_)
    --> ⊢ |grad (fun x => χ n x * ψ x) x ⬝ᵥ grad (fun x => χ n x * ψ x) x / 2| ≤ grad ψ x ⬝ᵥ grad ψ x + B x * ψ x ^ 2
    · rw [abs_of_nonneg (div_nonneg (dot_nonneg _) zero_le_two), ((gr (smooth n) x).mul (gr h x)).2, dot_lin]
      --> ⊢ (χ n x ^ 2 * grad ψ x ⬝ᵥ grad ψ x + 2 * χ n x * ψ x * grad ψ x ⬝ᵥ grad (χ n) x + ψ x ^ 2 * grad (χ n) x ⬝ᵥ grad (χ n) x) / 2 ≤ …
      have := dot_lin (χ n x) (-ψ x) (grad ψ x) (grad (χ n) x) ▸ dot_nonneg _
      --> this : 0 ≤ χ n x ^ 2 * grad ψ x ⬝ᵥ grad ψ x + 2 * χ n x * -ψ x * grad ψ x ⬝ᵥ grad (χ n) x + (-ψ x) ^ 2 * grad (χ n) x ⬝ᵥ grad (χ n) x
      nlinarith [mul_le_mul_of_nonneg_right (le1 n x) (dot_nonneg (grad ψ x)), mul_le_mul_of_nonneg_right (bound n x hx) (sq_nonneg (ψ x))]
    --> ⊢ |(pot Z x - E) * (fun x => χ n x * ψ x) x ^ 2| ≤ |(pot Z x - E) * ψ x ^ 2|
    · rw [mul_pow, mul_left_comm, abs_mul, abs_sq]
      --> ⊢ χ n x ^ 2 * |(pot Z x - E) * ψ x ^ 2| ≤ |(pot Z x - E) * ψ x ^ 2|
      exact mul_le_of_le_one_left (abs_nonneg _) (le1 n x)
  --> ⊢ ∀ᵐ (a : Conf D), Tendsto (fun n => form Z E (fun x => χ n x * ψ x) a) atTop (𝓝 (form Z E ψ a))
  · filter_upwards [ae_good hD] with x hx
    --> x : Conf D;  hx : Good x
    --> ⊢ Tendsto (fun n => form Z E (fun x => χ n x * ψ x) x) atTop (𝓝 (form Z E ψ x))
    refine tendsto_const_nhds.congr' ((on x hx).mono fun n hn => ?_)
    --> n : ℕ;  hn : χ n x = 1 ∧ grad (χ n) x = 0
    --> ⊢ form Z E ψ x = (fun n => form Z E (fun x => χ n x * ψ x) x) n
    simp [form, ((gr (smooth n) x).mul (gr h x)).2, hn.1, hn.2]
  --> n : ℕ  ⊢ 0 ≤ ∫ (a : Conf D), form Z E (fun x => χ n x * ψ x) a
  · have hu := gr ((smooth n).mul h)
    --> hu : ∀ (x : Conf D), Gr (fun x => χ n x * ψ x) x (grad (fun x => χ n x * ψ x) x)
    have hi := hi n
    --> hi : Integrable (form Z E fun x => χ n x * ψ x) volume
    set u := fun x => χ n x * ψ x with eu
    --> ⊢ 0 ≤ ∫ (a : Conf D), form Z E u a
    obtain ⟨i0, e0⟩ := integral_dvg (W := fun y => (u y * u y) • W y) (fun x => by
      --> x : Conf D  ⊢ ∃ l, Dv (fun y => (u y * u y) • W y) x l
      by_cases hx : Good x
      --> hx : Good x
      · exact ⟨_, (hW x hx).choose_spec.1.smul ((hu x).mul (hu x))⟩
      --> hx : ¬Good x
      · exact ⟨_, Dv.zero ((off n x hx).mono fun y hy => by simp [u, hy])⟩) hc
      (fun x hx => by simp [u, image_eq_zero_of_notMem_tsupport hx])
    --> i0 : Integrable (dvg fun y => (u y * u y) • W y) volume
    --> e0 : ∫ (x : Conf D), dvg (fun y => (u y * u y) • W y) x = 0
    have := integral_mono_ae (i0.div_const (-2)) hi (by
      --> ⊢ (fun x => dvg (fun y => (u y * u y) • W y) x / -2) ≤ᵐ[volume] form Z E u
      filter_upwards [ae_good hD] with x hx
      --> x : Conf D;  hx : Good x  ⊢ dvg (fun y => (u y * u y) • W y) x / -2 ≤ form Z E u x
      obtain ⟨l, hl, hE⟩ := hW x hx
      --> l : ℝ;  hl : Dv W x l;  hE : E ≤ pot Z x + (l - W x ⬝ᵥ W x) / 2
      rw [(hl.smul ((hu x).mul (hu x))).2]
      --> ⊢ (u x * u x * l + W x ⬝ᵥ (u x • grad u x + u x • grad u x)) / -2 ≤ form Z E u x
      have square := dot_lin (u x) 1 (W x) (grad u x) ▸ dot_nonneg _
      --> square : 0 ≤ u x ^ 2 * W x ⬝ᵥ W x + 2 * u x * 1 * W x ⬝ᵥ grad u x + 1 ^ 2 * grad u x ⬝ᵥ grad u x
      simp only [form, dotProduct_add, dotProduct_smul, smul_eq_mul]
      --> ⊢ (u x * u x * l + (u x * W x ⬝ᵥ grad u x + u x * W x ⬝ᵥ grad u x)) / -2 ≤ grad u x ⬝ᵥ grad u x / 2 + (pot Z x - E) * u x ^ 2
      nlinarith [mul_le_mul_of_nonneg_right hE (sq_nonneg (u x))])
    --> this : ∫ (x : Conf D), dvg (fun y => (u y * u y) • W y) x / -2 ≤ ∫ (x : Conf D), form Z E u x
    rwa [integral_div, e0, zero_div] at this

/-- Smooth approximations `t γₙ(t)` to the positive part. -/
lemma ramps : ∃ γ : ℕ → ℝ → ℝ, (∀ n, ContDiff ℝ ∞ (γ n)) ∧ (∀ n t, t ≤ 0 → γ n t = 0) ∧ (∀ n t, |γ n t| ≤ 1) ∧
    (∀ t, 0 < t → Tendsto (fun n => γ n t) atTop (𝓝 1)) ∧
    ∀ n t, ∃ p w, HasDerivAt (fun t => t * γ n t) p t ∧ 0 ≤ p ∧ p ≤ 1 ∧ t * γ n t = p * w ∧ 0 ≤ w ∧ w ≤ max t 0 := by
  have pos {t : ℝ} (h : 0 < t) : expNegInvGlue t = Real.exp (-t⁻¹) := by simp [expNegInvGlue, h.not_ge]
  have neg (n : ℕ) (t : ℝ) (h : t ≤ 0) : expNegInvGlue ((n + 1) * t) = 0 :=
    expNegInvGlue.zero_of_nonpos (mul_nonpos_of_nonneg_of_nonpos (by positivity) h)
  refine ⟨fun n t => expNegInvGlue ((n + 1) * t), fun n => expNegInvGlue.contDiff.comp (by fun_prop), neg, fun n t => ?_, fun t h => ?_, fun n t => ?_⟩
  --> n : ℕ;  t : ℝ  ⊢ |(fun n t => expNegInvGlue ((↑n + 1) * t)) n t| ≤ 1
  · rcases le_or_gt t 0 with h | h
    --> h : t ≤ 0
    · simp [neg n t h]
    --> h : 0 < t
    · beta_reduce
      --> ⊢ |expNegInvGlue ((↑n + 1) * t)| ≤ 1
      rw [pos (by positivity), Real.abs_exp, Real.exp_le_one_iff, neg_nonpos]; /-> ⊢ 0 ≤ ((↑n + 1) * t)⁻¹ -/ positivity
  --> t : ℝ;  h : 0 < t  ⊢ Tendsto (fun n => (fun n t => expNegInvGlue ((↑n + 1) * t)) n t) atTop (𝓝 1)
  · have := ((tendsto_atTop_add_const_right _ (1 : ℝ) tendsto_natCast_atTop_atTop).atTop_mul_const h).inv_tendsto_atTop.neg.rexp
    --> this : Tendsto (fun x => Real.exp (-(fun x => (↑x + 1) * t)⁻¹ x)) atTop (𝓝 (Real.exp (-0)))
    rw [neg_zero, Real.exp_zero] at this
    --> this : Tendsto (fun x => Real.exp (-(fun x => (↑x + 1) * t)⁻¹ x)) atTop (𝓝 1)
    exact this.congr fun n => (pos (by positivity)).symm
  --> n : ℕ;  t : ℝ
  --> ⊢ ∃ p w, HasDerivAt (fun t => t * (fun n t => expNegInvGlue ((↑n + 1) * t)) n t) p t ∧ 0 ≤ p ∧ p ≤ 1 ∧ t * (fun n t => expNegInvGlue ((↑n + 1) * t)) n t = p * w ∧ 0 ≤ w ∧ w ≤ max t 0
  · have d (s : ℝ) : HasDerivAt expNegInvGlue (s⁻¹ ^ 2 * expNegInvGlue s) s := by
      simpa using expNegInvGlue.hasDerivAt_polynomial_eval_inv_mul 1 s
    have d := (hasDerivAt_id' t).fun_mul ((d _).comp t ((hasDerivAt_id' t).const_mul (n + 1 : ℝ)))
    --> d : HasDerivAt (fun i => i * (expNegInvGlue ∘ fun y => (↑n + 1) * y) i) (1 * (expNegInvGlue ∘ fun y => (↑n + 1) * y) t + t * (((↑n + 1) * t)⁻¹ ^ 2 * expNegInvGlue ((↑n + 1) * t) * ((↑n + 1) * 1))) t
    rcases le_or_gt t 0 with h | h
    --> h : t ≤ 0
    · exact ⟨0, 0, by simpa [neg n t h] using d, by simp [neg n t h]⟩
    --> h : 0 < t
    · have hs : 0 < (n + 1) * t := by positivity
      refine ⟨Real.exp (-((n + 1) * t)⁻¹) * (((n + 1) * t)⁻¹ + 1), t / (((n + 1) * t)⁻¹ + 1), d.congr_deriv ?_, by positivity, ?_, ?_, by positivity, ?_⟩
      --> ⊢ 1 * (expNegInvGlue ∘ fun y => (↑n + 1) * y) t + t * (((↑n + 1) * t)⁻¹ ^ 2 * expNegInvGlue ((↑n + 1) * t) * ((↑n + 1) * 1)) = Real.exp (-((↑n + 1) * t)⁻¹) * (((↑n + 1) * t)⁻¹ + 1)
      · simp only [Function.comp, pos hs]; field_simp; /-> ⊢ (↑n + 1) * t + 1 = 1 + (↑n + 1) * t -/ ring
      --> ⊢ Real.exp (-((↑n + 1) * t)⁻¹) * (((↑n + 1) * t)⁻¹ + 1) ≤ 1
      · rw [Real.exp_neg, inv_mul_le_one₀ (Real.exp_pos _)]; /-> ⊢ ((↑n + 1) * t)⁻¹ + 1 ≤ Real.exp ((↑n + 1) * t)⁻¹ -/ exact Real.add_one_le_exp _
      --> ⊢ … = Real.exp (-((↑n + 1) * t)⁻¹) * (((↑n + 1) * t)⁻¹ + 1) * (t / (((↑n + 1) * t)⁻¹ + 1))
      · simp only [pos hs]; /-> ⊢ t * Real.exp (-((↑n + 1) * t)⁻¹) = … -/ field_simp
      --> ⊢ t / (((↑n + 1) * t)⁻¹ + 1) ≤ max t 0
      · exact le_max_of_le_left (div_le_self h.le (le_add_of_nonneg_left (by positivity)))

/-- The smoothed positive part of a subsolution is a trial function of lower energy. -/
theorem trial_function (hD : 3 ≤ D) {Z E E' M : ℝ} (hE : E' < E) (φ : Conf D → ℝ) (hm : Measurable φ) {K : Set (Conf D)}
    (hK : IsCompact K) (out : ∀ x ∉ K, φ x ≤ 0) (hM : ∀ x, φ x ≤ M)
    (sub : ∀ x, Good x → (∀ᶠ y in 𝓝 x, φ y ≤ 0) ∨ ∃ g l, Jet φ x g l ∧ (pot Z x - E') * φ x ≤ l / 2)
    (x0 : Conf D) (g0 : Good x0) (p0 : 0 < φ x0) : ¬Above D Z E := by
  intro above
  --> above : Above D Z E  ⊢ False
  obtain ⟨χ, B, hB, smooth, le1, off, on, bound⟩ := cutoffs hD
  --> χ : ℕ → Conf D → ℝ;  B : Conf D → ℝ;  hB : LocallyIntegrable B volume
  --> smooth : ∀ (n : ℕ), ContDiff ℝ ∞ (χ n);  le1 : ∀ (n : ℕ) (x : Conf D), χ n x ^ 2 ≤ 1
  --> off : ∀ (n : ℕ) (x : Conf D), ¬Good x → ∀ᶠ (y : Conf D) in 𝓝 x, χ n y = 0
  --> on : ∀ (x : Conf D), Good x → ∀ᶠ (n : ℕ) in atTop, χ n x = 1 ∧ grad (χ n) x = 0
  --> bound : ∀ (n : ℕ) (x : Conf D), Good x → grad (χ n) x ⬝ᵥ grad (χ n) x ≤ B x
  obtain ⟨γ, γs, γ0, γ1, γlim, γd⟩ := ramps
  --> γ : ℕ → ℝ → ℝ;  γs : ∀ (n : ℕ), ContDiff ℝ ∞ (γ n);  γ0 : ∀ (n : ℕ), ∀ t ≤ 0, γ n t = 0
  --> γ1 : ∀ (n : ℕ) (t : ℝ), |γ n t| ≤ 1;  γlim : ∀ (t : ℝ), 0 < t → Tendsto (fun n => γ n t) atTop (𝓝 1)
  --> γd : ∀ (n : ℕ) (t : ℝ), ∃ p w, HasDerivAt (fun t => t * γ n t) p t ∧ 0 ≤ p ∧ p ≤ 1 ∧ t * γ n t = p * w ∧ 0 ≤ w ∧ w ≤ max t 0
  have hM' (x) : max (φ x) 0 ≤ M := max_le (hM x) (p0.le.trans (hM x0))
  have hM2 (x) : max (φ x) 0 ^ 2 ≤ M ^ 2 := pow_le_pow_left₀ (le_max_right _ _) (hM' x) 2
  let F (n : ℕ) (x : Conf D) : ℝ := M ^ 2 / 2 * (grad (χ n) x ⬝ᵥ grad (χ n) x) +
    max (φ x) 0 ^ 2 * χ n x ^ 2 * ((pot Z x - E) * γ n (φ x) ^ 2 - (pot Z x - E') * γ n (φ x))
  let G (x : Conf D) : ℝ := M ^ 2 / 2 * B x + M ^ 2 * 1 * (|pot Z x - E| * 1 ^ 2 + |pot Z x - E'| * 1)
  have Gi : IntegrableOn G K := ((hB.integrableOn_isCompact hK).const_mul _).add
    (((((pot_integrable hD Z E).integrableOn_isCompact hK).abs.mul_const _).add
      (((pot_integrable hD Z E').integrableOn_isCompact hK).abs.mul_const _)).const_mul _)
  have Fm (n) : AEStronglyMeasurable (F n) (volume.restrict K) := by
    have a := continuous_grad ((smooth n).of_le (by simp))
    --> a : Continuous (grad (χ n))
    have := (smooth n).continuous; have := (γs n).continuous
    --> this✝ : Continuous (χ n);  this : Continuous (γ n)
    refine (((a.dotProduct a).measurable.const_mul _).add ?_).aestronglyMeasurable
    --> ⊢ Measurable fun x => max (φ x) 0 ^ 2 * χ n x ^ 2 * ((pot Z x - E) * γ n (φ x) ^ 2 - (pot Z x - E') * γ n (φ x))
    unfold pot; /-> ⊢ Measurable fun x => max (φ x) 0 ^ 2 * χ n x ^ 2 * ((hh * (rr 3 x)⁻¹ - Z * (rr 0 x)⁻¹ - Z * (rr 1 x)⁻¹ - E) * γ n (φ x) ^ 2 - (hh * (rr 3 x)⁻¹ - Z * (rr 0 x)⁻¹ - Z * (rr 1 x)⁻¹ - E') * γ n (φ x)) -/ fun_prop
  have FG (n) : ∀ᵐ x ∂volume.restrict K, ‖F n x‖ ≤ G x := by
    filter_upwards [ae_restrict_of_ae (ae_good hD)] with x hx
    --> x : Conf D;  hx : Good x
    refine (abs_add_le _ _).trans (add_le_add ?_ ?_)
    --> ⊢ |M ^ 2 / 2 * grad (χ n) x ⬝ᵥ grad (χ n) x| ≤ M ^ 2 / 2 * B x
    · rw [abs_of_nonneg (mul_nonneg (by positivity) (dot_nonneg _))]; gcongr; /-> ⊢ grad (χ n) x ⬝ᵥ grad (χ n) x ≤ B x -/ exact bound n x hx
    --> ⊢ |max (φ x) 0 ^ 2 * χ n x ^ 2 * ((pot Z x - E) * γ n (φ x) ^ 2 - (pot Z x - E') * γ n (φ x))| ≤ M ^ 2 * 1 * (|pot Z x - E| * 1 ^ 2 + |pot Z x - E'| * 1)
    · rw [abs_mul, abs_mul, abs_sq, abs_sq]
      --> ⊢ max (φ x) 0 ^ 2 * χ n x ^ 2 * |(pot Z x - E) * γ n (φ x) ^ 2 - (pot Z x - E') * γ n (φ x)| ≤ …
      refine mul_le_mul (mul_le_mul (hM2 x) (le1 n x) (sq_nonneg _) (sq_nonneg _)) ((abs_sub _ _).trans ?_) (abs_nonneg _) (by positivity)
      --> ⊢ |(pot Z x - E) * γ n (φ x) ^ 2| + |(pot Z x - E') * γ n (φ x)| ≤ |pot Z x - E| * 1 ^ 2 + |pot Z x - E'| * 1
      rw [abs_mul, abs_mul, abs_pow]
      --> ⊢ |pot Z x - E| * |γ n (φ x)| ^ 2 + |pot Z x - E'| * |γ n (φ x)| ≤ |pot Z x - E| * 1 ^ 2 + |pot Z x - E'| * 1
      gcongr <;> apply γ1
  have lim : 0 ≤ ∫ x in K, max (φ x) 0 ^ 2 * (E' - E) := by
    refine ge_of_tendsto' (tendsto_integral_of_dominated_convergence G Fm Gi FG ?_) fun n => ?_
    --> ⊢ ∀ᵐ (a : Conf D) ∂volume.restrict K, Tendsto (fun n => F n a) atTop (𝓝 (max (φ a) 0 ^ 2 * (E' - E)))
    · filter_upwards [ae_restrict_of_ae (ae_good hD)] with x hx
      --> x : Conf D;  hx : Good x  ⊢ Tendsto (fun n => F n x) atTop (𝓝 (max (φ x) 0 ^ 2 * (E' - E)))
      refine Tendsto.congr' (f₁ := fun n => max (φ x) 0 ^ 2 * ((pot Z x - E) * γ n (φ x) ^ 2 - (pot Z x - E') * γ n (φ x)))
        ((on x hx).mono fun n hn => by simp [F, hn.1, hn.2]) ?_
      --> ⊢ Tendsto (fun n => max (φ x) 0 ^ 2 * ((pot Z x - E) * γ n (φ x) ^ 2 - (pot Z x - E') * γ n (φ x))) atTop (𝓝 (max (φ x) 0 ^ 2 * (E' - E)))
      rcases le_or_gt (φ x) 0 with h | h
      --> h : φ x ≤ 0
      · simp [h]
      --> h : 0 < φ x
      · convert ((((γlim _ h).pow 2).const_mul (pot Z x - E)).sub ((γlim _ h).const_mul (pot Z x - E'))).const_mul (max (φ x) 0 ^ 2) using 2
        --> ⊢ max (φ x) 0 ^ 2 * (E' - E) = max (φ x) 0 ^ 2 * ((pot Z x - E) * 1 ^ 2 - (pot Z x - E') * 1)
        ring
    --> n : ℕ  ⊢ 0 ≤ ∫ (a : Conf D) in K, F n a
    let u := fun x => χ n x * (φ x * γ n (φ x))
    let W := fun x => (χ n x * u x) • grad φ x
    have key (x) : ContDiffAt ℝ ∞ u x ∧ ∃ l, Dv W x l ∧ form Z E u x ≤ F n x + l / 2 := by
      by_cases h0 : ∀ᶠ y in 𝓝 x, χ n y = 0 ∨ γ n (φ y) = 0
      --> h0 : ∀ᶠ (y : Conf D) in 𝓝 x, χ n y = 0 ∨ γ n (φ y) = 0
      · have u0 : u =ᶠ[𝓝 x] fun _ => 0 := h0.mono fun y hy => by rcases hy with h | h <;> simp [u, h]
        --> u0 : u =ᶠ[𝓝 x] fun x => 0
        refine ⟨contDiffAt_const.congr_of_eventuallyEq u0, 0, Dv.zero (u0.mono fun y hy => by simp [W, hy]), ?_⟩
        --> ⊢ form Z E u x ≤ F n x + 0 / 2
        have := mul_nonneg (show 0 ≤ M ^ 2 / 2 by positivity) (dot_nonneg (grad (χ n) x))
        --> this : 0 ≤ M ^ 2 / 2 * grad (χ n) x ⬝ᵥ grad (χ n) x
        rcases h0.self_of_nhds with h | h <;> simpa [form, ((Gr.const 0).congr u0).2, u0.self_of_nhds, F, h] using this
      --> h0 : ¬∀ᶠ (y : Conf D) in 𝓝 x, χ n y = 0 ∨ γ n (φ y) = 0
      have hx : Good x := by_contra fun hx => h0 ((off n x hx).mono fun _ => .inl)
      obtain ⟨g, l, jet, hl⟩ := (sub x hx).resolve_left fun h => h0 (h.mono fun _ hy => .inr (γ0 _ _ hy))
      --> g : Vec D;  l : ℝ;  jet : Jet φ x g l;  hl : (pot Z x - E') * φ x ≤ l / 2
      obtain ⟨p, w, hd, p0, p1, e, w0, w1⟩ := γd n (φ x)
      --> p w : ℝ;  hd : HasDerivAt (fun t => t * γ n t) p (φ x);  p0 : 0 ≤ p;  p1 : p ≤ 1
      --> e : φ x * γ n (φ x) = p * w;  w0 : 0 ≤ w;  w1 : w ≤ max (φ x) 0
      have hη : ContDiff ℝ ∞ fun t => t * γ n t := contDiff_id.mul (γs n)
      have gχ : Gr (χ n) x (grad (χ n) x) := ⟨((smooth n).of_le (by simp)).contDiffAt, rfl⟩
      have gu : Gr u x _ := gχ.mul (jet.gr.comp _ (hη.of_le (by simp)).contDiffAt hd)
      --> gu : Gr u x (χ n x • p • g + (φ x * γ n (φ x)) • grad (χ n) x)
      refine ⟨(smooth n).contDiffAt.mul (hη.contDiffAt.comp x jet.1), _, jet.dv.smul (gχ.mul gu), ?_⟩
      --> ⊢ form Z E u x ≤ F n x + (χ n x * u x * l + grad φ x ⬝ᵥ (χ n x • (χ n x • p • g + (φ x * γ n (φ x)) • grad (χ n) x) + u x • grad (χ n) x)) / 2
      have eF : F n x = M ^ 2 / 2 * (grad (χ n) x ⬝ᵥ grad (χ n) x) +
          χ n x ^ 2 * ((pot Z x - E) * (p * w) ^ 2 - (pot Z x - E') * φ x * (p * w)) := by
        rw [← e]
        --> ⊢ F n x = … + χ n x ^ 2 * ((pot Z x - E) * (φ x * γ n (φ x)) ^ 2 - (pot Z x - E') * φ x * (φ x * γ n (φ x)))
        rcases le_or_gt (φ x) 0 with h | h
        --> h : φ x ≤ 0
        · simp [F, γ0 _ _ h]
        --> h : 0 < φ x
        · simp only [F, max_eq_left h.le]; /-> ⊢ … + φ x ^ 2 * χ n x ^ 2 * ((pot Z x - E) * γ n (φ x) ^ 2 - (pot Z x - E') * γ n (φ x)) = M ^ 2 / 2 * grad (χ n) x ⬝ᵥ grad (χ n) x + … -/ ring
      rw [eF, form, gu.2, jet.2]
      --> ⊢ … ⬝ᵥ (χ n x • p • g + (φ x * γ n (φ x)) • grad (χ n) x) / 2 + (pot Z x - E) * u x ^ 2 ≤ M ^ 2 / 2 * grad (χ n) x ⬝ᵥ grad (χ n) x + χ n x ^ 2 * ((pot Z x - E) * (p * w) ^ 2 - (pot Z x - E') * φ x * (p * w)) + (χ n x * u x * l + g ⬝ᵥ (χ n x • (χ n x • p • g + (φ x * γ n (φ x)) • grad (χ n) x) + u x • grad (χ n) x)) / 2
      simp only [u, e, add_dotProduct, dotProduct_add, smul_dotProduct, dotProduct_smul, smul_eq_mul, dotProduct_comm (grad (χ n) x) g]
      --> ⊢ (χ n x * (p * (χ n x * (p * g ⬝ᵥ g) + p * w * g ⬝ᵥ grad (χ n) x)) + p * w * (χ n x * (p * g ⬝ᵥ grad (χ n) x) + p * w * grad (χ n) x ⬝ᵥ grad (χ n) x)) / 2 + (pot Z x - E) * (χ n x * (p * w)) ^ 2 ≤ … + (χ n x * (χ n x * (p * w)) * l + (χ n x * (χ n x * (p * g ⬝ᵥ g) + p * w * g ⬝ᵥ grad (χ n) x) + χ n x * (p * w) * g ⬝ᵥ grad (χ n) x)) / 2
      have a := mul_nonneg (mul_nonneg p0 (sub_nonneg.2 p1)) (dot_lin (χ n x) w g (grad (χ n) x) ▸ dot_nonneg _)
      --> a : 0 ≤ p * (1 - p) * (χ n x ^ 2 * g ⬝ᵥ g + 2 * χ n x * w * g ⬝ᵥ grad (χ n) x + w ^ 2 * grad (χ n) x ⬝ᵥ grad (χ n) x)
      have b := mul_le_mul_of_nonneg_right ((mul_le_of_le_one_left (sq_nonneg w) p1).trans (pow_le_pow_left₀ w0 (w1.trans (hM' x)) 2))
        (dot_nonneg (grad (χ n) x))
      --> b : p * w ^ 2 * grad (χ n) x ⬝ᵥ grad (χ n) x ≤ M ^ 2 * grad (χ n) x ⬝ᵥ grad (χ n) x
      have c := mul_le_mul_of_nonneg_right hl (show 0 ≤ χ n x ^ 2 * (p * w) by positivity)
      --> c : (pot Z x - E') * φ x * (χ n x ^ 2 * (p * w)) ≤ l / 2 * (χ n x ^ 2 * (p * w))
      linarith
    have u0 (x) (hx : x ∉ K) : u x = 0 := by simp [u, γ0 _ _ (out x hx)]
    have W0 (x) (hx : x ∉ K) : W x = 0 := by simp [W, u0 x hx]
    have near (x) (hx : x ∉ K) : ∀ᶠ y in 𝓝 x, y ∉ K := hK.isClosed.compl_mem_nhds hx
    have us : ContDiff ℝ ∞ u := contDiff_iff_contDiffAt.2 fun x => (key x).1
    have uc : HasCompactSupport u := .intro hK u0
    obtain ⟨i0, e0⟩ := integral_dvg (W := W) (fun x => (key x).2.imp fun _ h => h.1) hK W0
    --> i0 : Integrable (dvg W) volume;  e0 : ∫ (x : Conf D), dvg W x = 0
    have a := above u us uc
    --> a : 0 ≤ ∫ (x : Conf D), form Z E u x
    rw [← setIntegral_eq_integral_of_forall_compl_eq_zero (s := K) fun x hx => by
      --> x : Conf D;  hx : x ∉ K  ⊢ form Z E u x = 0
      simp [form, u0 x hx, ((Gr.const 0).congr (f' := u) ((near x hx).mono u0)).2]] at a
    --> a : 0 ≤ ∫ (x : Conf D) in K, form Z E u x
    rw [← setIntegral_eq_integral_of_forall_compl_eq_zero (s := K) fun x hx => (Dv.zero ((near x hx).mono W0)).2] at e0
    --> e0 : ∫ (x : Conf D) in K, dvg W x = 0
    have Fi := Gi.mono' (Fm n) (FG n)
    --> Fi : Integrable (F n) (volume.restrict K)
    have := integral_mono (integrable_form us uc hD Z E).restrict (Fi.add (i0.restrict.div_const 2)) fun x => by
      --> x : Conf D  ⊢ form Z E u x ≤ (F n + fun x => dvg W x / 2) x
      obtain ⟨l, hl, h⟩ := (key x).2
      --> l : ℝ;  hl : Dv W x l;  h : form Z E u x ≤ F n x + l / 2
      simpa [hl.2] using h
    --> this : ∫ (x : Conf D) in K, form Z E u x ≤ ∫ (x : Conf D) in K, (F n + fun x => dvg W x / 2) x
    rw [integral_add' Fi (i0.restrict.div_const 2), integral_div, e0] at this
    --> this : ∫ (x : Conf D) in K, form Z E u x ≤ (∫ (a : Conf D) in K, F n a) + 0 / 2
    linarith
  have hi : IntegrableOn (fun x => max (φ x) 0 ^ 2) K :=
    Measure.integrableOn_of_bounded (M := M ^ 2) hK.measure_ne_top (by apply Measurable.aestronglyMeasurable; /-> ⊢ Measurable fun x => max (φ x) 0 ^ 2 -/ fun_prop)
      (.of_forall fun x => by simpa using hM2 x)
  obtain ⟨g, l, jet, -⟩ := (sub x0 g0).resolve_left fun h => p0.not_ge h.self_of_nhds
  --> g : Vec D;  l : ℝ;  jet : Jet φ x0 g l
  have pos : 0 < ∫ x in K, max (φ x) 0 ^ 2 := by
    rw [setIntegral_pos_iff_support_of_nonneg_ae (.of_forall fun x => sq_nonneg _) hi]
    --> ⊢ 0 < volume ((Function.support fun x => max (φ x) 0 ^ 2) ∩ K)
    refine Measure.measure_pos_of_mem_nhds _ (x := x0) ?_
    --> ⊢ (Function.support fun x => max (φ x) 0 ^ 2) ∩ K ∈ 𝓝 x0
    filter_upwards [jet.1.continuousAt.eventually (eventually_gt_nhds p0)] with y hy
    --> y : Conf D;  hy : 0 < φ y  ⊢ y ∈ (Function.support fun x => max (φ x) 0 ^ 2) ∩ K
    exact ⟨by simpa using hy, by_contra fun h => hy.not_ge (out y h)⟩
  rw [integral_mul_const] at lim
  --> lim : 0 ≤ (∫ (a : Conf D) in K, max (φ a) 0 ^ 2) * (E' - E)
  nlinarith

end Helium
end

/-! ## Hyperspherical elliptic coordinates, which are functions of `r₁`, `r₂` and `r₁₂` -/
noncomputable section
namespace Helium
open Filter Topology Real
open scoped ContDiff
variable {D : ℕ} {x : Conf D}

def logR (x : Conf D) : ℝ := 1 / 2 * log (rr 0 x * rr 0 x + rr 1 x * rr 1 x)
def radius (x : Conf D) : ℝ := exp (logR x)
def ang (i j : Fin 4) (x : Conf D) : ℝ := arctan (rr j x * (rr i x)⁻¹)
def angA (x : Conf D) : ℝ := ang 2 3 x + (1 * ang 0 1 x + -(π / 2))
def angB (x : Conf D) : ℝ := ang 2 3 x + (-1 * ang 0 1 x + 0)
def gradLog (x : Conf D) : Vec D := (rr 0 x / radius x ^ 2) • uu 0 x + (rr 1 x / radius x ^ 2) • uu 1 x
def gradAng (i j : Fin 4) (x : Conf D) : Vec D := (-rr j x / radius x ^ 2) • uu i x + (rr i x / radius x ^ 2) • uu j x

lemma radius_pos (x : Conf D) : 0 < radius x := exp_pos _
lemma rr_zero (x : Conf D) : rr 0 x = ‖x 0‖ := by simp [rr, cs, sn, lin_apply]
lemma rr_one (x : Conf D) : rr 1 x = ‖x 1‖ := by simp [rr, cs, sn, lin_apply]
lemma lin_inner (c s c' s' : ℝ) (x : Conf D) : inner ℝ (lin c s x) (lin c' s' x) =
    c * c' * rr 0 x ^ 2 + s * s' * rr 1 x ^ 2 + (c * s' + s * c') * inner ℝ (x 0) (x 1) := by
  simp only [lin_apply, inner_add_left, inner_add_right, real_inner_smul_left, real_inner_smul_right, rr_zero, rr_one,
    real_inner_self_eq_norm_sq, real_inner_comm (x 0) (x 1)]
  --> ⊢ c' * (c * ‖x 0‖ ^ 2) + c' * (s * inner ℝ (x 0) (x 1)) + (s' * (c * inner ℝ (x 0) (x 1)) + s' * (s * ‖x 1‖ ^ 2)) = c * c' * ‖x 0‖ ^ 2 + s * s' * ‖x 1‖ ^ 2 + …
  ring
lemma rr_two (x : Conf D) : rr 2 x ^ 2 = (rr 0 x ^ 2 + rr 1 x ^ 2) / 2 + inner ℝ (x 0) (x 1) := by
  rw [rr, ← real_inner_self_eq_norm_sq, lin_inner]; simp [cs, sn, hh_sq]; /-> ⊢ 2⁻¹ * rr 0 x ^ 2 + 2⁻¹ * rr 1 x ^ 2 + (2⁻¹ + 2⁻¹) * inner ℝ (x 0) (x 1) = … -/ ring
lemma rr_three (x : Conf D) : rr 3 x ^ 2 = (rr 0 x ^ 2 + rr 1 x ^ 2) / 2 - inner ℝ (x 0) (x 1) := by
  rw [rr, ← real_inner_self_eq_norm_sq, lin_inner]; simp [cs, sn, hh_sq]; /-> ⊢ 2⁻¹ * rr 0 x ^ 2 + 2⁻¹ * rr 1 x ^ 2 + (-2⁻¹ + -2⁻¹) * inner ℝ (x 0) (x 1) = … -/ ring
lemma perp01 (x : Conf D) : uu 0 x ⬝ᵥ uu 1 x = 0 := by simp [uu, nv_dot, cs, sn]
lemma perp23 (x : Conf D) : uu 2 x ⬝ᵥ uu 3 x = 0 := by simp [uu, nv_dot, cs, sn]

lemma Good.sq01 (h : Good x) : radius x ^ 2 = rr 0 x ^ 2 + rr 1 x ^ 2 := by
  have := h 0; have := h 1
  --> this✝ : 0 < rr 0 x;  this : 0 < rr 1 x
  rw [radius, ← exp_nat_mul, logR, ← mul_assoc]; norm_num; rw [exp_log (by positivity)]; /-> ⊢ rr 0 x * rr 0 x + rr 1 x * rr 1 x = rr 0 x ^ 2 + rr 1 x ^ 2 -/ ring
lemma Good.sq23 (h : Good x) : radius x ^ 2 = rr 2 x ^ 2 + rr 3 x ^ 2 := by rw [h.sq01, rr_two, rr_three]; /-> ⊢ rr 0 x ^ 2 + rr 1 x ^ 2 = (rr 0 x ^ 2 + rr 1 x ^ 2) / 2 + inner ℝ (x 0) (x 1) + ((rr 0 x ^ 2 + rr 1 x ^ 2) / 2 - inner ℝ (x 0) (x 1)) -/ ring

lemma Good.log_dot (h : Good x) : gradLog x ⬝ᵥ gradLog x = 1 / radius x ^ 2 := by
  have := h 0; have := h 1
  --> this✝ : 0 < rr 0 x;  this : 0 < rr 1 x
  rw [gradLog, dot_lin, h.unit, h.unit, perp01, h.sq01]; field_simp; /-> ⊢ rr 0 x * (rr 0 x + rr 1 x * 2 * 0) + rr 1 x ^ 2 = rr 0 x ^ 2 + rr 1 x ^ 2 -/ ring

lemma Good.jet_log (h : Good x) : Jet logR x (gradLog x) ((2 * D - 2) / radius x ^ 2) := by
  have := h 0; have := h 1
  --> this✝ : 0 < rr 0 x;  this : 0 < rr 1 x
  have h0 : rr 0 x * rr 0 x + rr 1 x * rr 1 x ≠ 0 := by positivity
  refine ((((((h.jet 0).mul (h.jet 0)).add ((h.jet 1).mul (h.jet 1))).comp log (·⁻¹) (contDiffAt_log.2 h0)
    ((eventually_ne_nhds h0).mono fun t => hasDerivAt_log) (hasDerivAt_inv h0)).affine (1 / 2) 0).fun (by simp [logR])).cast ?_ ?_
  --> ⊢ (1 / 2) • (rr 0 x * rr 0 x + rr 1 x * rr 1 x)⁻¹ • (rr 0 x • uu 0 x + rr 0 x • uu 0 x + (rr 1 x • uu 1 x + rr 1 x • uu 1 x)) = gradLog x
  · rw [gradLog, h.sq01]; /-> ⊢ … = (rr 0 x / (rr 0 x ^ 2 + rr 1 x ^ 2)) • uu 0 x + (rr 1 x / (rr 0 x ^ 2 + rr 1 x ^ 2)) • uu 1 x -/ match_scalars <;> field_simp <;> ring
  · simp only [add_dotProduct, dotProduct_add, smul_dotProduct, dotProduct_smul, smul_eq_mul, h.unit, perp01, dotProduct_comm (uu 1 x) (uu 0 x), h.sq01]
    field_simp; /-> ⊢ (1 + 1) * ((rr 0 x ^ 2 + rr 1 x ^ 2) * ((↑D - 1) * (1 + 1) + 2) + -((1 + 1) * (rr 0 x * (rr 0 x + rr 1 x * 0) + rr 1 x * (rr 0 x * 0 + rr 1 x)))) = 2 ^ 2 * (rr 0 x ^ 2 + rr 1 x ^ 2) * (↑D - 1) -/ ring

lemma Good.pair (h : Good x) {i j} (perp : uu i x ⬝ᵥ uu j x = 0) (e : radius x ^ 2 = rr i x ^ 2 + rr j x ^ 2) :
    rr i x = radius x * cos (ang i j x) ∧ rr j x = radius x * sin (ang i j x) ∧ 0 < ang i j x ∧ ang i j x < π / 2 ∧
    gradAng i j x ⬝ᵥ gradAng i j x = 1 / radius x ^ 2 ∧
    Jet (ang i j) x (gradAng i j x) (2 * (D - 1) * cos (2 * ang i j x) / sin (2 * ang i j x) / radius x ^ 2) := by
  have := h i; have := h j; have := radius_pos x
  --> this✝¹ : 0 < rr i x;  this✝ : 0 < rr j x;  this : 0 < radius x
  have r : √(1 + (rr j x * (rr i x)⁻¹) ^ 2) = radius x / rr i x := by
    rw [sqrt_eq_iff_eq_sq (by positivity) (by positivity), div_pow, e]; /-> ⊢ 1 + (rr j x * (rr i x)⁻¹) ^ 2 = (rr i x ^ 2 + rr j x ^ 2) / rr i x ^ 2 -/ field_simp
  have c : cos (ang i j x) = rr i x / radius x := by rw [ang, cos_arctan, r]; /-> ⊢ 1 / (radius x / rr i x) = rr i x / radius x -/ field_simp
  have s : sin (ang i j x) = rr j x / radius x := by rw [ang, sin_arctan, r]; /-> ⊢ rr j x * (rr i x)⁻¹ / (radius x / rr i x) = rr j x / radius x -/ field_simp
  refine ⟨by rw [c]; field_simp, by rw [s]; field_simp, arctan_pos.2 (by positivity), arctan_lt_pi_div_two _, ?_, ?_⟩
  --> ⊢ gradAng i j x ⬝ᵥ gradAng i j x = 1 / radius x ^ 2
  · rw [gradAng, dot_lin, h.unit, h.unit, perp, e]; field_simp; /-> ⊢ rr j x * (rr j x + -(rr i x * 2 * 0)) + rr i x ^ 2 = rr i x ^ 2 + rr j x ^ 2 -/ ring
  --> ⊢ Jet (ang i j) x (gradAng i j x) (2 * (↑D - 1) * cos (2 * ang i j x) / sin (2 * ang i j x) / radius x ^ 2)
  have inv := (h.jet i).comp (·⁻¹) (fun t => -(t ^ 2)⁻¹) (contDiffAt_inv ℝ (h i).ne')
    ((eventually_ne_nhds (h i).ne').mono fun t => hasDerivAt_inv) ((hasDerivAt_pow 2 _).fun_inv (by positivity)).fun_neg
  --> inv : Jet (fun y => (rr i y)⁻¹) x (-(rr i x ^ 2)⁻¹ • uu i x) (-(rr i x ^ 2)⁻¹ * ((↑D - 1) / rr i x) + -(-(↑2 * rr i x ^ (2 - 1)) / (rr i x ^ 2) ^ 2) * uu i x ⬝ᵥ uu i x)
  refine (((h.jet j).mul inv).comp arctan (fun t => (1 + t ^ 2)⁻¹) contDiff_arctan.contDiffAt (.of_forall hasDerivAt_arctan')
    (((hasDerivAt_pow 2 _).const_add 1).fun_inv (by positivity))).cast ?_ ?_
  --> ⊢ (1 + (rr j x * (rr i x)⁻¹) ^ 2)⁻¹ • (rr j x • -(rr i x ^ 2)⁻¹ • uu i x + (rr i x)⁻¹ • uu j x) = gradAng i j x
  · rw [gradAng, e]; /-> ⊢ … = (-rr j x / (rr i x ^ 2 + rr j x ^ 2)) • uu i x + (rr i x / (rr i x ^ 2 + rr j x ^ 2)) • uu j x -/ match_scalars <;> field_simp
  · rw [cos_two_mul', sin_two_mul, c, s]
    simp only [add_dotProduct, dotProduct_add, smul_dotProduct, dotProduct_smul, smul_eq_mul, h.unit, perp, dotProduct_comm (uu j x) (uu i x)]
    norm_num
    field_simp; rw [e]; /-> ⊢ ((rr i x ^ 2 + rr j x ^ 2) * (rr j x ^ 2 * (-(↑D - 1) + 2) + rr i x ^ 2 * (↑D - 1)) + -(rr j x ^ 2 * 2 * (rr j x ^ 2 + rr i x ^ 2))) * (rr i x ^ 2 + rr j x ^ 2) = (rr i x ^ 2 + rr j x ^ 2) ^ 2 * (↑D - 1) * (rr i x ^ 2 - rr j x ^ 2) -/ ring

/-- Half of the Coulomb energy, times the hyperradius and the Jacobian `(cos 2a + cos 2b)/2`. -/
def coulomb (Z c s c' s' : ℝ) : ℝ :=
  (c ^ 3 - 3 * c * s ^ 2) * (((1 - 2 * √2 * Z) * c' + s') / 2) + (3 * c ^ 2 * s - s ^ 3) * (((1 + 2 * √2 * Z) * s' - c') / 2)

lemma coulomb_eq (Z a b : ℝ) : coulomb Z (cos a) (sin a) (cos b) (sin b) =
    (cos (3 * a - b) - sin (3 * a - b) - 2 * √2 * Z * cos (3 * a + b)) / 2 := by
  rw [show 3 * a = a + a + a by ring]
  --> ⊢ … = (cos (a + a + a - b) - sin (a + a + a - b) - 2 * √2 * Z * cos (a + a + a + b)) / 2
  simp only [coulomb, cos_add, sin_add, cos_sub, sin_sub]; ring

lemma coulomb_sum (Z α β a b : ℝ) (ha : a = β + (1 * α + -(π / 2))) (hb : b = β + (-1 * α + 0)) :
    coulomb Z (cos (a / 2)) (sin (a / 2)) (cos (b / 2)) (sin (b / 2)) + coulomb Z (cos (b / 2)) (sin (b / 2)) (cos (a / 2)) (sin (a / 2)) =
      2 * hh * sin (2 * α) * cos β - 2 * Z * (sin α + cos α) * sin (2 * β) := by
  obtain ⟨A, rfl⟩ : ∃ A, α = A + π / 4 := ⟨α - π / 4, by ring⟩
  --> ⊢ … = 2 * hh * sin (2 * (A + π / 4)) * cos β - 2 * Z * (sin (A + π / 4) + cos (A + π / 4)) * sin (2 * β)
  obtain ⟨B, rfl⟩ : ∃ B, β = B + π / 4 := ⟨β - π / 4, by ring⟩
  --> ⊢ … = 2 * hh * sin (2 * (A + π / 4)) * cos (B + π / 4) - … * sin (2 * (B + π / 4))
  rw [coulomb_eq, coulomb_eq, show 3 * (a / 2) - b / 2 = B + 2 * A by linarith, show 3 * (a / 2) + b / 2 = 2 * B + A by linarith,
    show 3 * (b / 2) - a / 2 = B - 2 * A by linarith, show 3 * (b / 2) + a / 2 = 2 * B - A by linarith,
    show 2 * (A + π / 4) = 2 * A + π / 2 by ring, show 2 * (B + π / 4) = 2 * B + π / 2 by ring, sin_add_pi_div_two, sin_add_pi_div_two]
  --> ⊢ (cos (B + 2 * A) - sin (B + 2 * A) - 2 * √2 * Z * cos (2 * B + A)) / 2 + (cos (B - 2 * A) - sin (B - 2 * A) - 2 * √2 * Z * cos (2 * B - A)) / 2 = 2 * hh * cos (2 * A) * cos (B + π / 4) - … * cos (2 * B)
  simp only [cos_add, sin_add, cos_sub, sin_sub, cos_pi_div_four, sin_pi_div_four]
  have := hh_sq
  --> this : hh * hh = 1 / 2  ⊢ (long)
  unfold hh at *
  --> this : √2 / 2 * (√2 / 2) = 1 / 2  ⊢ (long)
  linear_combination (-2 * cos (2 * A) * (cos B - sin B)) * this

lemma quarter {a : ℝ} (h : |a| < π / 2) (hc : 0 ≤ cos (2 * a)) : |a| ≤ π / 4 := by
  by_contra hn
  --> hn : ¬|a| ≤ π / 4  ⊢ False
  rw [← cos_abs, abs_mul, abs_two] at hc
  --> hc : 0 ≤ cos (2 * |a|)
  exact hc.not_gt (cos_neg_of_pi_div_two_lt_of_lt (by linarith) (by linarith [pi_pos]))

/-- The three coordinates are orthogonal, and the Laplacian nearly separates in them. -/
theorem Good.chart (h : Good x) (Z : ℝ) : ∃ (S : ℝ) (ga gb : Vec D), 0 < S ∧ S = (cos (2 * angA x) + cos (2 * angB x)) / 2 ∧
    Jet angA x ga (-2 * (D - 1) * sin (2 * angA x) / (S * radius x ^ 2)) ∧
    Jet angB x gb (-2 * (D - 1) * sin (2 * angB x) / (S * radius x ^ 2)) ∧
    ga ⬝ᵥ ga = 2 * cos (2 * angA x) / (S * radius x ^ 2) ∧ gb ⬝ᵥ gb = 2 * cos (2 * angB x) / (S * radius x ^ 2) ∧
    ga ⬝ᵥ gb = 0 ∧ gradLog x ⬝ᵥ ga = 0 ∧ gradLog x ⬝ᵥ gb = 0 ∧ |angA x| ≤ π / 4 ∧ |angB x| ≤ π / 4 ∧
    S * radius x * pot Z x = coulomb Z (cos (angA x / 2)) (sin (angA x / 2)) (cos (angB x / 2)) (sin (angB x / 2)) +
      coulomb Z (cos (angB x / 2)) (sin (angB x / 2)) (cos (angA x / 2)) (sin (angA x / 2)) := by
  obtain ⟨e0, e1, α0, α1, αα, jα⟩ := h.pair (perp01 x) h.sq01
  --> e0 : rr 0 x = radius x * cos (ang 0 1 x);  e1 : rr 1 x = radius x * sin (ang 0 1 x)
  --> α0 : 0 < ang 0 1 x;  α1 : ang 0 1 x < π / 2;  αα : gradAng 0 1 x ⬝ᵥ gradAng 0 1 x = 1 / radius x ^ 2
  --> jα : Jet (ang 0 1) x (gradAng 0 1 x) (2 * (↑D - 1) * cos (2 * ang 0 1 x) / sin (2 * ang 0 1 x) / radius x ^ 2)
  obtain ⟨e2, e3, β0, β1, ββ, jβ⟩ := h.pair (perp23 x) h.sq23
  --> e2 : rr 2 x = radius x * cos (ang 2 3 x);  e3 : rr 3 x = radius x * sin (ang 2 3 x)
  --> β0 : 0 < ang 2 3 x;  β1 : ang 2 3 x < π / 2;  ββ : gradAng 2 3 x ⬝ᵥ gradAng 2 3 x = 1 / radius x ^ 2
  --> jβ : Jet (ang 2 3) x (gradAng 2 3 x) (2 * (↑D - 1) * cos (2 * ang 2 3 x) / sin (2 * ang 2 3 x) / radius x ^ 2)
  have p0 := h 0; have p1 := h 1; have p2 := h 2; have p3 := h 3; have pR := radius_pos x
  --> p0 : 0 < rr 0 x;  p1 : 0 < rr 1 x;  p2 : 0 < rr 2 x;  p3 : 0 < rr 3 x;  pR : 0 < radius x
  have w : inner ℝ (x 0) (x 1) = (rr 2 x ^ 2 - rr 3 x ^ 2) / 2 := by rw [rr_two, rr_three]; /-> ⊢ inner ℝ (x 0) (x 1) = ((rr 0 x ^ 2 + rr 1 x ^ 2) / 2 + inner ℝ (x 0) (x 1) - ((rr 0 x ^ 2 + rr 1 x ^ 2) / 2 - inner ℝ (x 0) (x 1))) / 2 -/ ring
  have hs : hh ^ 2 = 1 / 2 := by rw [sq, hh_sq]
  have d : uu 0 x ⬝ᵥ uu 2 x = (rr 0 x ^ 2 + inner ℝ (x 0) (x 1)) / 2 / rr 0 x / rr 2 x ∧
      uu 1 x ⬝ᵥ uu 2 x = (rr 1 x ^ 2 + inner ℝ (x 0) (x 1)) / 2 / rr 1 x / rr 2 x ∧
      uu 0 x ⬝ᵥ uu 3 x = (rr 0 x ^ 2 - inner ℝ (x 0) (x 1)) / 2 / rr 0 x / rr 3 x ∧
      uu 1 x ⬝ᵥ uu 3 x = (rr 1 x ^ 2 - inner ℝ (x 0) (x 1)) / 2 / rr 1 x / rr 3 x := by
    simp only [uu, smul_dotProduct, dotProduct_smul, nv_dot, lin_inner]
    refine ⟨?_, ?_, ?_, ?_⟩ <;> simp [cs, sn] <;> ring_nf <;> rw [hs] <;> ring
  obtain ⟨d02, d12, d03, d13⟩ := d
  --> d02 : uu 0 x ⬝ᵥ uu 2 x = (rr 0 x ^ 2 + inner ℝ (x 0) (x 1)) / 2 / rr 0 x / rr 2 x
  --> d12 : uu 1 x ⬝ᵥ uu 2 x = (rr 1 x ^ 2 + inner ℝ (x 0) (x 1)) / 2 / rr 1 x / rr 2 x
  --> d03 : uu 0 x ⬝ᵥ uu 3 x = (rr 0 x ^ 2 - inner ℝ (x 0) (x 1)) / 2 / rr 0 x / rr 3 x
  --> d13 : uu 1 x ⬝ᵥ uu 3 x = (rr 1 x ^ 2 - inner ℝ (x 0) (x 1)) / 2 / rr 1 x / rr 3 x
  have tα : gradLog x ⬝ᵥ gradAng 0 1 x = 0 := by
    simp only [gradLog, gradAng, add_dotProduct, dotProduct_add, smul_dotProduct, dotProduct_smul, smul_eq_mul, h.unit, perp01, dotProduct_comm (uu 1 x) (uu 0 x)]
    --> ⊢ -rr 1 x / radius x ^ 2 * (rr 0 x / radius x ^ 2 * 1 + rr 1 x / radius x ^ 2 * 0) + rr 0 x / radius x ^ 2 * (rr 0 x / radius x ^ 2 * 0 + rr 1 x / radius x ^ 2 * 1) = 0
    ring
  have tβ : gradLog x ⬝ᵥ gradAng 2 3 x = 0 := by
    simp only [gradLog, gradAng, add_dotProduct, dotProduct_add, smul_dotProduct, dotProduct_smul, smul_eq_mul, d02, d12, d03, d13]
    --> ⊢ -rr 3 x / radius x ^ 2 * (rr 0 x / radius x ^ 2 * ((rr 0 x ^ 2 + inner ℝ (x 0) (x 1)) / 2 / rr 0 x / rr 2 x) + rr 1 x / radius x ^ 2 * ((rr 1 x ^ 2 + inner ℝ (x 0) (x 1)) / 2 / rr 1 x / rr 2 x)) + rr 2 x / radius x ^ 2 * (rr 0 x / radius x ^ 2 * ((rr 0 x ^ 2 - inner ℝ (x 0) (x 1)) / 2 / rr 0 x / rr 3 x) + rr 1 x / radius x ^ 2 * ((rr 1 x ^ 2 - inner ℝ (x 0) (x 1)) / 2 / rr 1 x / rr 3 x)) = 0
    field_simp; rw [rr_two, rr_three]; /-> ⊢ -(((rr 0 x ^ 2 + rr 1 x ^ 2) / 2 - inner ℝ (x 0) (x 1)) * (rr 0 x ^ 2 + inner ℝ (x 0) (x 1) + (rr 1 x ^ 2 + inner ℝ (x 0) (x 1)))) + ((rr 0 x ^ 2 + rr 1 x ^ 2) / 2 + inner ℝ (x 0) (x 1)) * (rr 0 x ^ 2 - inner ℝ (x 0) (x 1) + (rr 1 x ^ 2 - inner ℝ (x 0) (x 1))) = rr 3 x * radius x ^ 4 * 2 * rr 2 x * 0 -/ ring
  have αβ : gradAng 0 1 x ⬝ᵥ gradAng 2 3 x =
      -((rr 0 x ^ 2 - rr 1 x ^ 2) * (rr 2 x ^ 2 - rr 3 x ^ 2)) / (4 * rr 0 x * rr 1 x * rr 2 x * rr 3 x * radius x ^ 2) := by
    simp only [gradAng, add_dotProduct, dotProduct_add, smul_dotProduct, dotProduct_smul, smul_eq_mul, d02, d12, d03, d13, h.sq01]
    field_simp; rw [rr_two, rr_three]; ring
  have ja : Jet angA x _ _ := jβ.add (jα.affine 1 (-(π / 2)))
  --> ja : Jet angA x (gradAng 2 3 x + 1 • gradAng 0 1 x) (2 * (↑D - 1) * cos (2 * ang 2 3 x) / sin (2 * ang 2 3 x) / radius x ^ 2 + 1 * (2 * (↑D - 1) * cos (2 * ang 0 1 x) / sin (2 * ang 0 1 x) / radius x ^ 2))
  have jb : Jet angB x _ _ := jβ.add (jα.affine (-1) 0)
  --> jb : Jet angB x (gradAng 2 3 x + -1 • gradAng 0 1 x) (2 * (↑D - 1) * cos (2 * ang 2 3 x) / sin (2 * ang 2 3 x) / radius x ^ 2 + -1 * (2 * (↑D - 1) * cos (2 * ang 0 1 x) / sin (2 * ang 0 1 x) / radius x ^ 2))
  have ea : angA x = ang 2 3 x + (1 * ang 0 1 x + -(π / 2)) := rfl
  have eb : angB x = ang 2 3 x + (-1 * ang 0 1 x + 0) := rfl
  clear jα jβ d02 d12 d03 d13 w
  generalize ang 0 1 x = α, ang 2 3 x = β at *
  --> α β : ℝ;  e0 : rr 0 x = radius x * cos α;  e1 : rr 1 x = radius x * sin α;  α0 : 0 < α
  --> α1 : α < π / 2;  e2 : rr 2 x = radius x * cos β;  e3 : rr 3 x = radius x * sin β;  β0 : 0 < β
  --> β1 : β < π / 2
  --> ja : Jet angA x (gradAng 2 3 x + 1 • gradAng 0 1 x) (2 * (↑D - 1) * cos (2 * β) / sin (2 * β) / radius x ^ 2 + 1 * (2 * (↑D - 1) * cos (2 * α) / sin (2 * α) / radius x ^ 2))
  --> jb : Jet angB x … (2 * (↑D - 1) * cos (2 * β) / sin (2 * β) / radius x ^ 2 + -1 * (2 * (↑D - 1) * cos (2 * α) / sin (2 * α) / radius x ^ 2))
  --> ea : angA x = β + (1 * α + -(π / 2));  eb : angB x = β + (-1 * α + 0)
  have cα : 0 < cos α := pos_of_mul_pos_right (e0 ▸ p0) pR.le
  have sα : 0 < sin α := pos_of_mul_pos_right (e1 ▸ p1) pR.le
  have cβ : 0 < cos β := pos_of_mul_pos_right (e2 ▸ p2) pR.le
  have sβ : 0 < sin β := pos_of_mul_pos_right (e3 ▸ p3) pR.le
  have s2α : 0 < sin (2 * α) := by rw [sin_two_mul]; /-> ⊢ 0 < 2 * sin α * cos α -/ positivity
  have s2β : 0 < sin (2 * β) := by rw [sin_two_mul]; /-> ⊢ 0 < 2 * sin β * cos β -/ positivity
  replace αβ : gradAng 0 1 x ⬝ᵥ gradAng 2 3 x = -(cos (2 * α) * cos (2 * β)) / (sin (2 * α) * sin (2 * β) * radius x ^ 2) := by
    rw [αβ, e0, e1, e2, e3, sin_two_mul, sin_two_mul, cos_two_mul', cos_two_mul']; field_simp; /-> ⊢ -((cos α ^ 2 - sin α ^ 2) * (cos β ^ 2 - sin β ^ 2) * 2 ^ 2) = -((cos α ^ 2 - sin α ^ 2) * (cos β ^ 2 - sin β ^ 2) * 4) -/ ring
  have a2 : 2 * angA x = 2 * β + 2 * α - π := by linarith
  have b2 : 2 * angB x = 2 * β - 2 * α := by linarith
  have ca := congrArg cos a2; have sa := congrArg sin a2; have cb := congrArg cos b2; have sb := congrArg sin b2
  --> ca : cos (2 * angA x) = cos (2 * β + 2 * α - π);  sa : sin (2 * angA x) = sin (2 * β + 2 * α - π)
  --> cb : cos (2 * angB x) = cos (2 * β - 2 * α);  sb : sin (2 * angB x) = sin (2 * β - 2 * α)
  rw [cos_sub_pi, cos_add] at ca; rw [sin_sub_pi, sin_add] at sa; rw [cos_sub] at cb; rw [sin_sub] at sb
  --> ca : cos (2 * angA x) = -(cos (2 * β) * cos (2 * α) - sin (2 * β) * sin (2 * α))
  --> sa : sin (2 * angA x) = -(sin (2 * β) * cos (2 * α) + cos (2 * β) * sin (2 * α))
  --> cb : cos (2 * angB x) = cos (2 * β) * cos (2 * α) + sin (2 * β) * sin (2 * α)
  --> sb : sin (2 * angB x) = sin (2 * β) * cos (2 * α) - cos (2 * β) * sin (2 * α)
  have V : sin (2 * α) * sin (2 * β) * radius x * pot Z x = 2 * hh * sin (2 * α) * cos β - 2 * Z * (sin α + cos α) * sin (2 * β) := by
    rw [pot, e0, e1, e3, sin_two_mul, sin_two_mul]; field_simp; /-> ⊢ sin α * (cos α * hh - sin β * Z) - cos α * sin β * Z = sin α * cos α * hh - sin β * Z * (sin α + cos α) -/ ring
  rw [← coulomb_sum Z α β _ _ ea eb] at V
  --> V : … = coulomb Z (cos (angA x / 2)) (sin (angA x / 2)) (cos (angB x / 2)) (sin (angB x / 2)) + coulomb Z (cos (angB x / 2)) (sin (angB x / 2)) (cos (angA x / 2)) (sin (angA x / 2))
  generalize sin (2 * α) = s, sin (2 * β) = s', cos (2 * α) = c, cos (2 * β) = c' at *
  --> s s' c c' : ℝ
  --> ja : Jet angA x (gradAng 2 3 x + 1 • gradAng 0 1 x) (2 * (↑D - 1) * c' / s' / radius x ^ 2 + 1 * (2 * (↑D - 1) * c / s / radius x ^ 2))
  --> jb : Jet angB x … (2 * (↑D - 1) * c' / s' / radius x ^ 2 + -1 * (2 * (↑D - 1) * c / s / radius x ^ 2))
  --> s2α : 0 < s;  s2β : 0 < s';  αβ : gradAng 0 1 x ⬝ᵥ gradAng 2 3 x = -(c * c') / (s * s' * radius x ^ 2)
  --> ca : cos (2 * angA x) = -(c' * c - s' * s);  sa : sin (2 * angA x) = -(s' * c + c' * s)
  --> cb : cos (2 * angB x) = c' * c + s' * s;  sb : sin (2 * angB x) = s' * c - c' * s
  --> V : s * s' * radius x * pot Z x = …
  generalize gradAng 0 1 x = gα, gradAng 2 3 x = gβ at *
  --> gα gβ : Vec D;  αα : gα ⬝ᵥ gα = 1 / radius x ^ 2;  ββ : gβ ⬝ᵥ gβ = 1 / radius x ^ 2
  --> tα : gradLog x ⬝ᵥ gα = 0;  tβ : gradLog x ⬝ᵥ gβ = 0
  --> ja : Jet angA x (gβ + 1 • gα) (2 * (↑D - 1) * c' / s' / radius x ^ 2 + 1 * (2 * (↑D - 1) * c / s / radius x ^ 2))
  --> jb : Jet angB x (gβ + -1 • gα) (2 * (↑D - 1) * c' / s' / radius x ^ 2 + -1 * (2 * (↑D - 1) * c / s / radius x ^ 2))
  --> αβ : gα ⬝ᵥ gβ = -(c * c') / (s * s' * radius x ^ 2)
  have dots (k k' : ℝ) : (gβ + k • gα) ⬝ᵥ (gβ + k' • gα) = ((1 + k * k') * (s * s') - (k + k') * (c * c')) / (s * s' * radius x ^ 2) := by
    simp only [add_dotProduct, dotProduct_add, smul_dotProduct, dotProduct_smul, smul_eq_mul, dotProduct_comm gβ gα, αα, ββ, αβ]
    --> ⊢ 1 / radius x ^ 2 + k * (-(c * c') / (s * s' * radius x ^ 2)) + k' * (-(c * c') / (s * s' * radius x ^ 2) + k * (1 / radius x ^ 2)) = …
    field_simp; /-> ⊢ s * s' + -(k * c * c') + k' * (-(c * c') + k * s * s') = s * s' * (1 + k * k') - c * c' * (k + k') -/ ring
  have aa : (gβ + (1 : ℝ) • gα) ⬝ᵥ (gβ + (1 : ℝ) • gα) = 2 * cos (2 * angA x) / (s * s' * radius x ^ 2) := by rw [dots, ca]; /-> ⊢ ((1 + 1 * 1) * (s * s') - (1 + 1) * (c * c')) / (s * s' * radius x ^ 2) = 2 * -(c' * c - s' * s) / (s * s' * radius x ^ 2) -/ ring
  have bb : (gβ + (-1 : ℝ) • gα) ⬝ᵥ (gβ + (-1 : ℝ) • gα) = 2 * cos (2 * angB x) / (s * s' * radius x ^ 2) := by rw [dots, cb]; /-> ⊢ ((1 + -1 * -1) * (s * s') - (-1 + -1) * (c * c')) / (s * s' * radius x ^ 2) = 2 * (c' * c + s' * s) / (s * s' * radius x ^ 2) -/ ring
  refine ⟨s * s', _, _, by positivity, by rw [ca, cb]; ring, ja.cast rfl (by rw [sa]; field_simp; /-> ⊢ (↑D - 1) * (c' * s + s' * c) = (↑D - 1) * (s' * c + c' * s) -/ ring),
    jb.cast rfl (by rw [sb]; field_simp; ring), aa, bb, by rw [dots]; ring, by simp [tα, tβ], by simp [tα, tβ],
    quarter (abs_lt.2 ⟨by linarith, by linarith⟩) ?_, quarter (abs_lt.2 ⟨by linarith, by linarith⟩) ?_, V⟩
  --> ⊢ 0 ≤ cos (2 * angA x)
  · linarith [(le_div_iff₀ (by positivity)).1 (aa ▸ dot_nonneg _)]
  --> ⊢ 0 ≤ cos (2 * angB x)
  · linarith [(le_div_iff₀ (by positivity)).1 (bb ▸ dot_nonneg _)]

/-- An explicit vector field, which is good enough far from the nucleus. -/
def outer (α h : ℝ) (x : Conf D) : Vec D :=
  (α * (rr 1 x * exp (-logR x))) • grad (rr 0) x + (α * (rr 0 x * exp (-logR x))) • grad (rr 1) x + h • grad logR x

lemma Good.outer (hx : Good x) {α h Z : ℝ} (hα : 0 < α) (hh0 : 0 < h) (Z0 : 0 < Z) (hZ : α * (D - 1) = 2 * Z) :
    ∃ l, Dv (outer α h) x l ∧ -(α ^ 2 / 2) - (Z + α / 2 + h * α - 0.7) / radius x + ((D - 1) * h - h ^ 2 / 2) / radius x ^ 2 ≤
      pot Z x + (l - outer α h x ⬝ᵥ outer α h x) / 2 := by
  have ge := hx.jet_log.gr.comp (fun t => exp (-t)) (by fun_prop) (hasDerivAt_neg' _).exp
  --> ge : Gr (fun y => rexp (-logR y)) x ((rexp (-logR x) * -1) • gradLog x)
  have dv : Dv (Helium.outer α h) x _ := (((hx.jet 0).dv.smul ((Gr.const α).mul ((hx.jet 1).gr.mul ge))).add
    ((hx.jet 1).dv.smul ((Gr.const α).mul ((hx.jet 0).gr.mul ge)))).add (hx.jet_log.dv.smul (Gr.const h))
  refine ⟨_, dv, ?_⟩
  have p0 := hx 0; have p1 := hx 1; have p3 := hx 3; have pR := radius_pos x; have e := hx.sq01; have e' := hx.sq23
  --> p0 : 0 < rr 0 x;  p1 : 0 < rr 1 x;  p3 : 0 < rr 3 x;  pR : 0 < radius x
  --> e : radius x ^ 2 = rr 0 x ^ 2 + rr 1 x ^ 2;  e' : radius x ^ 2 = rr 2 x ^ 2 + rr 3 x ^ 2  ⊢ (long)
  have d0 : uu 0 x ⬝ᵥ gradLog x = rr 0 x / radius x ^ 2 := by simp [gradLog, hx.unit, perp01]
  have d1 : uu 1 x ⬝ᵥ gradLog x = rr 1 x / radius x ^ 2 := by simp [gradLog, hx.unit, perp01, dotProduct_comm (uu 1 x) (uu 0 x)]
  simp only [Helium.outer, (hx.jet 0).2, (hx.jet 1).2, hx.jet_log.2, add_dotProduct, dotProduct_add, smul_dotProduct, dotProduct_smul, smul_eq_mul,
    hx.unit, perp01, dotProduct_comm (uu 1 x) (uu 0 x), dotProduct_comm (gradLog x) (uu _ x), d0, d1, hx.log_dot, dotProduct_zero,
    exp_neg, show exp (logR x) = radius x from rfl, pot]
  clear dv ge d0 d1
  generalize rr 0 x = p, rr 1 x = q, radius x = R at *
  --> p q R : ℝ;  p0 : 0 < p;  p1 : 0 < q;  pR : 0 < R;  e : R ^ 2 = p ^ 2 + q ^ 2
  --> e' : R ^ 2 = rr 2 x ^ 2 + rr 3 x ^ 2  ⊢ (long)
  have i1 : 0.7 / R ≤ hh / rr 3 x := div_le_div₀ hh_pos.le (by nlinarith [hh_sq, hh_pos]) p3 (by nlinarith [sq_nonneg (rr 2 x)])
  have i2 : p * q / R ^ 3 ≤ 1 / 2 / R := by rw [div_le_div_iff₀ (by positivity) pR]; /-> ⊢ p * q * R ≤ 1 / 2 * R ^ 3 -/ nlinarith [mul_nonneg pR.le (sq_nonneg (p - q))]
  have i3 : 0 ≤ (q / p + p / q + 1) / R - 1 / p - 1 / q := by
    rw [show (q / p + p / q + 1) / R - 1 / p - 1 / q = (p + q - R) ^ 2 / (2 * p * q * R) by field_simp; linarith]; /-> ⊢ 0 ≤ (p + q - R) ^ 2 / (2 * p * q * R) -/ positivity
  have i4 : (p ^ 2 + q ^ 2) / R ^ 2 = 1 := by rw [← e]; /-> ⊢ R ^ 2 / R ^ 2 = 1 -/ field_simp
  have i2 := mul_le_mul_of_nonneg_left i2 (show 0 ≤ α * (1 + 2 * h) by positivity)
  --> i2 : α * (1 + 2 * h) * (p * q / R ^ 3) ≤ α * (1 + 2 * h) * (1 / 2 / R)  ⊢ (long)
  have i3 := mul_nonneg Z0.le i3
  --> i3 : 0 ≤ Z * ((q / p + p / q + 1) / R - 1 / p - 1 / q)  ⊢ (long)
  linear_combination i1 + i2 + i3 + α ^ 2 / 2 * i4 - (q / p + p / q) / R / 2 * hZ

end Helium
end

/-! ## The Hamiltonian as an operator with polynomial coefficients on a cube -/
noncomputable section
namespace Helium
open Filter Topology Real
open scoped ContDiff

structure Par where
  D : ℕ
  Z : ℝ
  m : ℕ
  L : ℝ
  κ : ℝ
  p : ℝ

def t0 : ℝ := tan (π / 16)
lemma t0_pos : 0 < t0 := tan_pos_of_pos_of_lt_pi_div_two (by positivity) (by linarith [pi_pos])

namespace Par
variable (c : Par)
/-- The coefficients, as polynomials in `t = tan (a/4)`. -/
def poly (t : ℝ) : ℕ → ℝ
  | 0 => -((1 - 28 * t ^ 2 + 70 * t ^ 4 - 28 * t ^ 6 + t ^ 8) * (1 + t ^ 2) ^ 2) / 16 / t0 ^ 2
  | 1 => (2 * (c.D - 1) * (1 - 7 * t ^ 2 + 7 * t ^ 4 - t ^ 6) - (1 - 28 * t ^ 2 + 70 * t ^ 4 - 28 * t ^ 6 + t ^ 8) / 8) * t * (1 + t ^ 2) / t0
  | 2 => (1 - 28 * t ^ 2 + 70 * t ^ 4 - 28 * t ^ 6 + t ^ 8) / 2
  | 3 => (1 + t ^ 2) ^ 4
  | 4 => 1 - 14 * t ^ 2 + 14 * t ^ 6 - t ^ 8
  | 5 => 6 * t - 14 * t ^ 3 - 14 * t ^ 5 + 6 * t ^ 7
  | 6 => ((1 - 2 * √2 * c.Z) / 2 * (1 - t ^ 2) + t) * (1 + t ^ 2) ^ 3
  | _ => ((1 + 2 * √2 * c.Z) * t - (1 - t ^ 2) / 2) * (1 + t ^ 2) ^ 3
def cf (k : ℕ) (x : ℝ) : ℝ := c.poly (t0 * x) k
def R (z : ℝ) : ℝ := c.L * ((1 + z) / 2) ^ c.m
def O (f : ℝ → ℝ) (z : ℝ) : ℝ := (1 + z) / c.m * deriv f z + (c.κ * c.R z - c.p) * f z
def Rad (E : ℝ) (f : ℝ → ℝ) (z : ℝ) : ℝ := -(1 / 2) * c.O (c.O f) z - (c.D - 1) * c.O f z - E * (c.R z * (c.R z * f z))
def Ang (f : ℝ → ℝ) (x : ℝ) : ℝ := c.cf 0 x * deriv (deriv f) x + c.cf 1 x * deriv f x
def SS (x y : ℝ) : ℝ := c.cf 2 x * c.cf 3 y + c.cf 2 y * c.cf 3 x
def UU (x y : ℝ) : ℝ := (c.cf 4 x * c.cf 6 y + c.cf 5 x * c.cf 7 y) + (c.cf 4 y * c.cf 6 x + c.cf 5 y * c.cf 7 x)
def Kin (A : ℝ → ℝ → ℝ) (x y : ℝ) : ℝ := c.Ang (fun x => A x y) x * c.cf 3 y + c.Ang (fun y => A x y) y * c.cf 3 x
/-- A positive multiple of `H - E`. -/
def Op (E : ℝ) (P : ℝ → ℝ → ℝ → ℝ) (z x y : ℝ) : ℝ :=
  c.Kin (P z) x y + c.SS x y * c.Rad E (fun z => P z x y) z + c.UU x y * (c.R z * P z x y)

@[fun_prop] lemma R_smooth : ContDiff ℝ ∞ c.R := by unfold R; /-> ⊢ ContDiff ℝ ∞ fun z => c.L * ((1 + z) / 2) ^ c.m -/ fun_prop
lemma O_smooth {f : ℝ → ℝ} (h : ContDiff ℝ ∞ f) : ContDiff ℝ ∞ (c.O f) := by
  have := (contDiff_infty_iff_deriv.1 h).2
  --> this : ContDiff ℝ ∞ (deriv f)
  unfold O; /-> ⊢ ContDiff ℝ ∞ fun z => (1 + z) / ↑c.m * deriv f z + (c.κ * c.R z - c.p) * f z -/ fun_prop
lemma O_mul (k : ℝ) (f : ℝ → ℝ) : c.O (fun z => k * f z) = fun z => k * c.O f z := by
  ext; simp only [O, deriv_const_mul_field']; /-> ⊢ (1 + x✝) / ↑c.m * (k * deriv f x✝) + (c.κ * c.R x✝ - c.p) * (k * f x✝) = k * ((1 + x✝) / ↑c.m * deriv f x✝ + (c.κ * c.R x✝ - c.p) * f x✝) -/ ring
lemma Rad_mul (E k : ℝ) (f : ℝ → ℝ) (z) : c.Rad E (fun z => k * f z) z = k * c.Rad E f z := by
  simp only [Rad, O_mul]; /-> ⊢ -(1 / 2) * (k * c.O (c.O f) z) - (↑c.D - 1) * (k * c.O f z) - E * (c.R z * (c.R z * (k * f z))) = k * (-(1 / 2) * c.O (c.O f) z - (↑c.D - 1) * c.O f z - E * (c.R z * (c.R z * f z))) -/ ring
lemma Ang_mul (k : ℝ) (f : ℝ → ℝ) (x) : c.Ang (fun z => k * f z) x = k * c.Ang f x := by
  simp only [Ang, deriv_const_mul_field']; /-> ⊢ c.cf 0 x * (k * deriv (deriv f) x) + c.cf 1 x * (k * deriv f x) = k * (c.cf 0 x * deriv (deriv f) x + c.cf 1 x * deriv f x) -/ ring
lemma Op_mul (E k : ℝ) (P : ℝ → ℝ → ℝ → ℝ) (z x y) : c.Op E (fun z x y => k * P z x y) z x y = k * c.Op E P z x y := by
  simp only [Op, Kin, Rad_mul, Ang_mul]; /-> ⊢ k * c.Ang (fun z_1 => P z z_1 y) x * c.cf 3 y + k * c.Ang (P z x) y * c.cf 3 x + c.SS x y * (k * c.Rad E (fun z => P z x y) z) + c.UU x y * (c.R z * (k * P z x y)) = k * (c.Ang (fun z_1 => P z z_1 y) x * c.cf 3 y + c.Ang (fun y => P z x y) y * c.cf 3 x + c.SS x y * c.Rad E (fun z => P z x y) z + c.UU x y * (c.R z * P z x y)) -/ ring
lemma Op_prod (E : ℝ) (u : ℝ → ℝ) (A : ℝ → ℝ → ℝ) (z x y) : c.Op E (fun z x y => u z * A x y) z x y =
    u z * c.Kin A x y + (c.SS x y * c.Rad E u z + c.UU x y * (c.R z * u z)) * A x y := by
  simp only [Op, Kin, Ang_mul]
  --> ⊢ u z * c.Ang (fun z => A z y) x * c.cf 3 y + u z * c.Ang (A x) y * c.cf 3 x + c.SS x y * c.Rad E (fun z => u z * A x y) z + c.UU x y * (c.R z * (u z * A x y)) = u z * (c.Ang (fun z => A z y) x * c.cf 3 y + c.Ang (fun y => A x y) y * c.cf 3 x) + …
  simp only [mul_comm (u _) (A x y), Rad_mul]; /-> ⊢ … + c.SS x y * (A x y * c.Rad E u z) + c.UU x y * (c.R z * (A x y * u z)) = … -/ ring
lemma Op_energy (E E' : ℝ) (P : ℝ → ℝ → ℝ → ℝ) (z x y) :
    c.Op E P z x y = c.Op E' P z x y + (E' - E) * (c.SS x y * c.R z ^ 2) * P z x y := by
  simp only [Op, Rad]; /-> ⊢ c.Kin (P z) x y + c.SS x y * (-(1 / 2) * c.O (c.O fun z => P z x y) z - (↑c.D - 1) * c.O (fun z => P z x y) z - E * (c.R z * (c.R z * P z x y))) + c.UU x y * (c.R z * P z x y) = c.Kin (P z) x y + c.SS x y * (-(1 / 2) * c.O (c.O fun z => P z x y) z - (↑c.D - 1) * c.O (fun z => P z x y) z - E' * (c.R z * (c.R z * P z x y))) + c.UU x y * (c.R z * P z x y) + … -/ ring
end Par

/-- Finite sums of products of smooth functions of one variable. -/
inductive Sep : (ℝ → ℝ → ℝ → ℝ) → Prop
  | prod {u v w : ℝ → ℝ} : ContDiff ℝ ∞ u → ContDiff ℝ ∞ v → ContDiff ℝ ∞ w → Sep fun z x y => u z * (v x * w y)
  | add {P Q} : Sep P → Sep Q → Sep fun z x y => P z x y + Q z x y

variable {P Q : ℝ → ℝ → ℝ → ℝ} (c : Par)
lemma Sep.smooth (h : Sep P) {E : Type} [NormedAddCommGroup E] [NormedSpace ℝ E] {f g k : E → ℝ}
    (hf : ContDiff ℝ ∞ f) (hg : ContDiff ℝ ∞ g) (hk : ContDiff ℝ ∞ k) : ContDiff ℝ ∞ fun t => P (f t) (g t) (k t) := by
  induction h with
  --> u✝ v✝ w✝ : ℝ → ℝ;  hu : ContDiff ℝ ∞ u✝;  hv : ContDiff ℝ ∞ v✝;  hw : ContDiff ℝ ∞ w✝
  --> ⊢ ContDiff ℝ ∞ fun t => (fun z x y => u✝ z * (v✝ x * w✝ y)) (f t) (g t) (k t)
  | prod hu hv hw => exact (hu.comp hf).mul ((hv.comp hg).mul (hw.comp hk))
  --> a✝¹ : Sep P✝;  a✝ : Sep Q✝;  a : ContDiff ℝ ∞ fun t => P✝ (f t) (g t) (k t)
  --> b : ContDiff ℝ ∞ fun t => Q✝ (f t) (g t) (k t)
  --> ⊢ ContDiff ℝ ∞ fun t => (fun z x y => P✝ z x y + Q✝ z x y) (f t) (g t) (k t)
  | add _ _ a b => exact a.add b
lemma Sep.sz (h : Sep P) (x y) : ContDiff ℝ ∞ fun z => P z x y := h.smooth contDiff_id contDiff_const contDiff_const
lemma Sep.sx (h : Sep P) (z y) : ContDiff ℝ ∞ fun x => P z x y := h.smooth contDiff_const contDiff_id contDiff_const
lemma Sep.sy (h : Sep P) (z x) : ContDiff ℝ ∞ fun y => P z x y := h.smooth contDiff_const contDiff_const contDiff_id
lemma Sep.cont (h : Sep P) : Continuous fun q : ℝ × ℝ × ℝ => P q.1 q.2.1 q.2.2 :=
  (h.smooth contDiff_fst contDiff_snd.fst contDiff_snd.snd).continuous
lemma Sep.mul (h : Sep P) (k : ℝ) : Sep fun z x y => k * P z x y := by
  induction h with
  --> u✝ v✝ w✝ : ℝ → ℝ;  hu : ContDiff ℝ ∞ u✝;  hv : ContDiff ℝ ∞ v✝;  hw : ContDiff ℝ ∞ w✝
  --> ⊢ Sep fun z x y => k * (fun z x y => u✝ z * (v✝ x * w✝ y)) z x y
  | prod hu hv hw => simpa only [mul_assoc] using Sep.prod ((contDiff_const (c := k)).mul hu) hv hw
  --> a✝¹ : Sep P✝;  a✝ : Sep Q✝;  a : Sep fun z x y => k * P✝ z x y;  b : Sep fun z x y => k * Q✝ z x y
  --> ⊢ Sep fun z x y => k * (fun z x y => P✝ z x y + Q✝ z x y) z x y
  | add _ _ a b => simpa only [mul_add] using a.add b
lemma Sep.sum {P : ℕ → ℝ → ℝ → ℝ → ℝ} (h : ∀ r, Sep (P r)) (n : ℕ) : Sep fun z x y => ∑ r ∈ Finset.range n, P r z x y := by
  induction n with
  --> ⊢ Sep fun z x y => ∑ r ∈ Finset.range 0, P r z x y
  | zero => simpa using Sep.prod (contDiff_const (c := 0)) (contDiff_const (c := 0)) (contDiff_const (c := 0))
  --> ih : Sep fun z x y => ∑ r ∈ Finset.range n, P r z x y
  --> ⊢ Sep fun z x y => ∑ r ∈ Finset.range (n + 1), P r z x y
  | succ n ih => simpa only [Finset.sum_range_succ] using ih.add (h n)

lemma dsm {f : ℝ → ℝ} (h : ContDiff ℝ ∞ f) : ContDiff ℝ ∞ (deriv f) := (contDiff_infty_iff_deriv.1 h).2
lemma hder {f : ℝ → ℝ} (h : ContDiff ℝ ∞ f) (x) : HasDerivAt f (deriv f x) x := (h.differentiable (by simp) x).hasDerivAt

lemma Par.Op_add (E : ℝ) (hP : Sep P) (hQ : Sep Q) (z x y) :
    c.Op E (fun z x y => P z x y + Q z x y) z x y = c.Op E P z x y + c.Op E Q z x y := by
  have d {f g : ℝ → ℝ} (hf : ContDiff ℝ ∞ f) (hg : ContDiff ℝ ∞ g) : deriv (fun z => f z + g z) = fun z => deriv f z + deriv g z :=
    funext fun z => ((hder hf z).add (hder hg z)).deriv
  have o {f g : ℝ → ℝ} (hf : ContDiff ℝ ∞ f) (hg : ContDiff ℝ ∞ g) : c.O (fun z => f z + g z) = fun z => c.O f z + c.O g z := by
    ext; simp only [O, d hf hg]; /-> ⊢ (1 + x✝) / ↑c.m * (deriv f x✝ + deriv g x✝) + (c.κ * c.R x✝ - c.p) * (f x✝ + g x✝) = (1 + x✝) / ↑c.m * deriv f x✝ + (c.κ * c.R x✝ - c.p) * f x✝ + ((1 + x✝) / ↑c.m * deriv g x✝ + (c.κ * c.R x✝ - c.p) * g x✝) -/ ring
  simp only [Op, Kin, Ang, Rad]
  rw [d (hP.sx z y) (hQ.sx z y), d (hP.sy z x) (hQ.sy z x), d (dsm (hP.sx z y)) (dsm (hQ.sx z y)), d (dsm (hP.sy z x)) (dsm (hQ.sy z x)),
    o (hP.sz x y) (hQ.sz x y), o (c.O_smooth (hP.sz x y)) (c.O_smooth (hQ.sz x y))]
  ring

lemma Par.Op_sum (E : ℝ) {P : ℕ → ℝ → ℝ → ℝ → ℝ} (h : ∀ r, Sep (P r)) (n : ℕ) (z x y) :
    c.Op E (fun z x y => ∑ r ∈ Finset.range n, P r z x y) z x y = ∑ r ∈ Finset.range n, c.Op E (P r) z x y := by
  induction n with
  --> ⊢ c.Op E (fun z x y => ∑ r ∈ Finset.range 0, P r z x y) z x y = ∑ r ∈ Finset.range 0, c.Op E (P r) z x y
  | zero => simpa using c.Op_mul E 0 0 z x y
  --> ih : c.Op E (fun z x y => ∑ r ∈ Finset.range n, P r z x y) z x y = ∑ r ∈ Finset.range n, c.Op E (P r) z x y
  --> ⊢ c.Op E (fun z x y => ∑ r ∈ Finset.range (n + 1), P r z x y) z x y = ∑ r ∈ Finset.range (n + 1), c.Op E (P r) z x y
  | succ n ih => simp only [Finset.sum_range_succ]; /-> ⊢ c.Op E (fun z x y => ∑ r ∈ Finset.range n, P r z x y + P n z x y) z x y = ∑ r ∈ Finset.range n, c.Op E (P r) z x y + c.Op E (P n) z x y -/ rw [c.Op_add E (Sep.sum h n) (h n), ih]

def toX (a : ℝ) : ℝ := tan (a / 4) / t0
def Par.toZ (τ : ℝ) : ℝ := 2 * exp ((τ - log c.L) / c.m) - 1
def Par.weight (τ : ℝ) : ℝ := exp (c.κ * exp τ - c.p * τ)
/-- The wave function that a function on the cube stands for. -/
def Par.wave (P : ℝ → ℝ → ℝ → ℝ) (x : Conf c.D) : ℝ := c.weight (logR x) * P (c.toZ (logR x)) (toX (angA x)) (toX (angB x))

lemma Par.R_toZ (hm : 0 < c.m) (hL : 0 < c.L) (τ) : c.R (c.toZ τ) = exp τ := by
  rw [R, toZ, show ∀ e : ℝ, (1 + (2 * e - 1)) / 2 = e by intro; ring, ← exp_nat_mul, mul_div_cancel₀ _ (by positivity), exp_sub, exp_log hL]
  --> ⊢ c.L * (rexp τ / c.L) = rexp τ
  field_simp

lemma cos_quarter {a : ℝ} (h : |a| ≤ π / 4) : cos (a / 4) ≠ 0 :=
  (cos_pos_of_mem_Ioo ⟨by linarith [abs_le.1 h, pi_pos], by linarith [abs_le.1 h, pi_pos]⟩).ne'

lemma toX_le {a : ℝ} (h : |a| ≤ π / 4) : |toX a| ≤ 1 := by
  obtain ⟨h1, h2⟩ := abs_le.1 h
  --> h1 : -(π / 4) ≤ a;  h2 : a ≤ π / 4
  have := pi_pos
  --> this : 0 < π
  rw [toX, abs_div, abs_of_pos t0_pos, div_le_one t0_pos, abs_le, t0, ← tan_neg]
  --> ⊢ tan (-(π / 16)) ≤ tan (a / 4) ∧ tan (a / 4) ≤ tan (π / 16)
  constructor <;> refine strictMonoOn_tan.monotoneOn ⟨?_, ?_⟩ ⟨?_, ?_⟩ ?_ <;> linarith

lemma Par.cf_toX {a : ℝ} (h : |a| ≤ π / 4) : 0 < c.cf 3 (toX a) ∧
    c.cf 0 (toX a) = -(c.cf 3 (toX a) * cos (2 * a) * ((1 + tan (a / 4) ^ 2) / 4 / t0) ^ 2) ∧
    c.cf 1 (toX a) = c.cf 3 (toX a) * ((c.D - 1) * sin (2 * a) - cos (2 * a) * tan (a / 4) / 2) * ((1 + tan (a / 4) ^ 2) / 4 / t0) ∧
    c.cf 2 (toX a) = c.cf 3 (toX a) * (cos (2 * a) / 2) ∧
    c.cf 4 (toX a) = c.cf 3 (toX a) * (cos (a / 2) ^ 3 - 3 * cos (a / 2) * sin (a / 2) ^ 2) ∧
    c.cf 5 (toX a) = c.cf 3 (toX a) * (3 * cos (a / 2) ^ 2 * sin (a / 2) - sin (a / 2) ^ 3) ∧
    c.cf 6 (toX a) = c.cf 3 (toX a) * (((1 - 2 * √2 * c.Z) * cos (a / 2) + sin (a / 2)) / 2) ∧
    c.cf 7 (toX a) = c.cf 3 (toX a) * (((1 + 2 * √2 * c.Z) * sin (a / 2) - cos (a / 2)) / 2) := by
  have := t0_pos
  --> this : 0 < t0
  have hs := sin_eq_two_mul_tan_half_div_one_add_tan_half_sq (a / 2)
  --> hs : sin (a / 2) = 2 * tan (a / 2 / 2) / (1 + tan (a / 2 / 2) ^ 2)
  have hc := cos_eq_two_mul_tan_half_div_one_sub_tan_half_sq (a / 2)
    (by linarith [cos_pos_of_mem_Ioo (x := a / 2) ⟨by linarith [abs_le.1 h, pi_pos], by linarith [abs_le.1 h, pi_pos]⟩])
  --> hc : cos (a / 2) = (1 - tan (a / 2 / 2) ^ 2) / (1 + tan (a / 2 / 2) ^ 2)
  rw [show a / 2 / 2 = a / 4 by ring] at hs hc
  --> hs : sin (a / 2) = 2 * tan (a / 4) / (1 + tan (a / 4) ^ 2)
  --> hc : cos (a / 2) = (1 - tan (a / 4) ^ 2) / (1 + tan (a / 4) ^ 2)
  rw [show 2 * a = 2 * (2 * (a / 2)) by ring]
  --> ⊢ 0 < c.cf 3 (toX a) ∧ c.cf 0 (toX a) = -(c.cf 3 (toX a) * cos (2 * (2 * (a / 2))) * …) ∧ c.cf 1 (toX a) = c.cf 3 (toX a) * ((↑c.D - 1) * sin (2 * (2 * (a / 2))) - cos (2 * (2 * (a / 2))) * tan (a / 4) / 2) * ((1 + tan (a / 4) ^ 2) / 4 / t0) ∧ c.cf 2 (toX a) = c.cf 3 (toX a) * (cos (2 * (2 * (a / 2))) / 2) ∧ …
  simp only [cf, toX, mul_div_cancel₀ _ t0_pos.ne', poly, cos_two_mul', sin_two_mul, hs, hc]
  generalize tan (a / 4) = t
  --> t : ℝ  ⊢ (long)
  refine ⟨by positivity, ?_, ?_, ?_, ?_, ?_, ?_, ?_⟩ <;> field_simp <;> ring

/-- `Op` is the Hamiltonian. -/
theorem Par.hamiltonian (hm : 0 < c.m) (hL : 0 < c.L) (E : ℝ) {x : Conf c.D} (hx : Good x) :
    ∃ k, 0 < k ∧ |toX (angA x)| ≤ 1 ∧ |toX (angB x)| ≤ 1 ∧ ∀ P, Sep P → ∃ g l, Jet (c.wave P) x g l ∧
      (pot c.Z x - E) * c.wave P x - l / 2 = k * c.Op E P (c.toZ (logR x)) (toX (angA x)) (toX (angB x)) := by
  obtain ⟨S, ga, gb, S0, eS, ja, jb, aa, bb, ab, ta, tb, la, lb, V⟩ := hx.chart c.Z
  --> S : ℝ;  ga gb : Vec c.D;  S0 : 0 < S;  eS : S = (cos (2 * angA x) + cos (2 * angB x)) / 2
  --> ja : Jet angA x ga (-2 * (↑c.D - 1) * sin (2 * angA x) / (S * radius x ^ 2))
  --> jb : Jet angB x gb (-2 * (↑c.D - 1) * sin (2 * angB x) / (S * radius x ^ 2))
  --> aa : ga ⬝ᵥ ga = 2 * cos (2 * angA x) / (S * radius x ^ 2)
  --> bb : gb ⬝ᵥ gb = 2 * cos (2 * angB x) / (S * radius x ^ 2);  ab : ga ⬝ᵥ gb = 0
  --> ta : gradLog x ⬝ᵥ ga = 0;  tb : gradLog x ⬝ᵥ gb = 0;  la : |angA x| ≤ π / 4;  lb : |angB x| ≤ π / 4
  --> V : S * radius x * pot c.Z x = coulomb c.Z (cos (angA x / 2)) (sin (angA x / 2)) (cos (angB x / 2)) (sin (angB x / 2)) + coulomb c.Z (cos (angB x / 2)) (sin (angB x / 2)) (cos (angA x / 2)) (sin (angA x / 2))
  obtain ⟨Ma, a0, a1, a2, a4, a5, a6, a7⟩ := c.cf_toX la
  --> Ma : 0 < c.cf 3 (toX (angA x))
  --> a0 : c.cf 0 (toX (angA x)) = -(c.cf 3 (toX (angA x)) * cos (2 * angA x) * ((1 + tan (angA x / 4) ^ 2) / 4 / t0) ^ 2)
  --> a1 : c.cf 1 (toX (angA x)) = c.cf 3 (toX (angA x)) * ((↑c.D - 1) * sin (2 * angA x) - cos (2 * angA x) * tan (angA x / 4) / 2) * ((1 + tan (angA x / 4) ^ 2) / 4 / t0)
  --> a2 : c.cf 2 (toX (angA x)) = c.cf 3 (toX (angA x)) * (cos (2 * angA x) / 2)
  --> a4 : c.cf 4 (toX (angA x)) = c.cf 3 (toX (angA x)) * (cos (angA x / 2) ^ 3 - 3 * cos (angA x / 2) * sin (angA x / 2) ^ 2)
  --> a5 : c.cf 5 (toX (angA x)) = c.cf 3 (toX (angA x)) * (3 * cos (angA x / 2) ^ 2 * sin (angA x / 2) - sin (angA x / 2) ^ 3)
  --> a6 : c.cf 6 (toX (angA x)) = c.cf 3 (toX (angA x)) * (((1 - 2 * √2 * c.Z) * cos (angA x / 2) + sin (angA x / 2)) / 2)
  --> a7 : c.cf 7 (toX (angA x)) = c.cf 3 (toX (angA x)) * (((1 + 2 * √2 * c.Z) * sin (angA x / 2) - cos (angA x / 2)) / 2)
  obtain ⟨Mb, b0, b1, b2, b4, b5, b6, b7⟩ := c.cf_toX lb
  --> Mb : 0 < c.cf 3 (toX (angB x))
  --> b0 : c.cf 0 (toX (angB x)) = -(c.cf 3 (toX (angB x)) * cos (2 * angB x) * ((1 + tan (angB x / 4) ^ 2) / 4 / t0) ^ 2)
  --> b1 : c.cf 1 (toX (angB x)) = c.cf 3 (toX (angB x)) * ((↑c.D - 1) * sin (2 * angB x) - cos (2 * angB x) * tan (angB x / 4) / 2) * ((1 + tan (angB x / 4) ^ 2) / 4 / t0)
  --> b2 : c.cf 2 (toX (angB x)) = c.cf 3 (toX (angB x)) * (cos (2 * angB x) / 2)
  --> b4 : c.cf 4 (toX (angB x)) = c.cf 3 (toX (angB x)) * (cos (angB x / 2) ^ 3 - 3 * cos (angB x / 2) * sin (angB x / 2) ^ 2)
  --> b5 : c.cf 5 (toX (angB x)) = c.cf 3 (toX (angB x)) * (3 * cos (angB x / 2) ^ 2 * sin (angB x / 2) - sin (angB x / 2) ^ 3)
  --> b6 : c.cf 6 (toX (angB x)) = c.cf 3 (toX (angB x)) * (((1 - 2 * √2 * c.Z) * cos (angB x / 2) + sin (angB x / 2)) / 2)
  --> b7 : c.cf 7 (toX (angB x)) = c.cf 3 (toX (angB x)) * (((1 + 2 * √2 * c.Z) * sin (angB x / 2) - cos (angB x / 2)) / 2)
  have pR := radius_pos x
  --> pR : 0 < radius x
  have pw : 0 < c.weight (logR x) := exp_pos _
  refine ⟨c.weight (logR x) / (S * radius x ^ 2 * c.cf 3 (toX (angA x)) * c.cf 3 (toX (angB x))), by positivity, toX_le la, toX_le lb, fun P hP => ?_⟩
  --> P : ℝ → ℝ → ℝ → ℝ;  hP : Sep P
  --> ⊢ ∃ g l, Jet (c.wave P) x g l ∧ … = c.weight (logR x) / (S * radius x ^ 2 * c.cf 3 (toX (angA x)) * c.cf 3 (toX (angB x))) * …
  induction hP with
  | add hP hQ a b =>
    --> hP : Sep P✝;  hQ : Sep Q✝
    --> a : ∃ g l, Jet (c.wave P✝) x g l ∧ (pot c.Z x - E) * c.wave P✝ x - l / 2 = c.weight (logR x) / (S * radius x ^ 2 * c.cf 3 (toX (angA x)) * c.cf 3 (toX (angB x))) * c.Op E P✝ (c.toZ (logR x)) (toX (angA x)) (toX (angB x))
    --> b : ∃ g l, Jet (c.wave Q✝) x g l ∧ (pot c.Z x - E) * c.wave Q✝ x - l / 2 = c.weight (logR x) / (S * radius x ^ 2 * c.cf 3 (toX (angA x)) * c.cf 3 (toX (angB x))) * c.Op E Q✝ (c.toZ (logR x)) (toX (angA x)) (toX (angB x))
    --> ⊢ ∃ g l, Jet (c.wave fun z x y => P✝ z x y + Q✝ z x y) x g l ∧ (pot c.Z x - E) * c.wave (fun z x y => P✝ z x y + Q✝ z x y) x - l / 2 = … * c.Op E (fun z x y => P✝ z x y + Q✝ z x y) (c.toZ (logR x)) (toX (angA x)) (toX (angB x))
    obtain ⟨g, l, j, e⟩ := a
    --> g : Vec c.D;  l : ℝ;  j : Jet (c.wave P✝) x g l
    --> e : (pot c.Z x - E) * c.wave P✝ x - l / 2 = c.weight (logR x) / (S * radius x ^ 2 * c.cf 3 (toX (angA x)) * c.cf 3 (toX (angB x))) * c.Op E P✝ (c.toZ (logR x)) (toX (angA x)) (toX (angB x))
    obtain ⟨g', l', j', e'⟩ := b
    --> g' : Vec c.D;  l' : ℝ;  j' : Jet (c.wave Q✝) x g' l'
    --> e' : (pot c.Z x - E) * c.wave Q✝ x - l' / 2 = c.weight (logR x) / (S * radius x ^ 2 * c.cf 3 (toX (angA x)) * c.cf 3 (toX (angB x))) * c.Op E Q✝ (c.toZ (logR x)) (toX (angA x)) (toX (angB x))
    refine ⟨_, _, (j.add j').fun fun y => by simp only [wave, mul_add], ?_⟩
    --> ⊢ … - (l + l') / 2 = …
    rw [c.Op_add E hP hQ, mul_add, ← e, ← e']; simp only [wave]; /-> ⊢ (pot c.Z x - E) * (c.weight (logR x) * (P✝ (c.toZ (logR x)) (toX (angA x)) (toX (angB x)) + Q✝ (c.toZ (logR x)) (toX (angA x)) (toX (angB x)))) - (l + l') / 2 = (pot c.Z x - E) * (c.weight (logR x) * P✝ (c.toZ (logR x)) (toX (angA x)) (toX (angB x))) - l / 2 + ((pot c.Z x - E) * (c.weight (logR x) * Q✝ (c.toZ (logR x)) (toX (angA x)) (toX (angB x))) - l' / 2) -/ ring
  | @prod u v w hu hv hw =>
    --> u v w : ℝ → ℝ;  hu : ContDiff ℝ ∞ u;  hv : ContDiff ℝ ∞ v;  hw : ContDiff ℝ ∞ w
    --> ⊢ ∃ g l, Jet (c.wave fun z x y => u z * (v x * w y)) x g l ∧ (pot c.Z x - E) * c.wave (fun z x y => u z * (v x * w y)) x - l / 2 = … * c.Op E (fun z x y => u z * (v x * w y)) (c.toZ (logR x)) (toX (angA x)) (toX (angB x))
    have radial {f : ℝ → ℝ} (hf : ContDiff ℝ ∞ f) (τ) : HasDerivAt (fun τ => c.weight τ * f (c.toZ τ)) (c.weight τ * c.O f (c.toZ τ)) τ := by
      have z : HasDerivAt c.toZ _ τ := ((((hasDerivAt_id' τ).sub_const (log c.L)).div_const (c.m : ℝ)).exp.const_mul 2).sub_const 1
      --> z : HasDerivAt c.toZ (2 * (rexp ((τ - log c.L) / ↑c.m) * (1 / ↑c.m))) τ
      have w : HasDerivAt c.weight _ τ := (((hasDerivAt_exp τ).const_mul c.κ).fun_sub ((hasDerivAt_id' τ).const_mul c.p)).exp
      --> hw : ContDiff ℝ ∞ w✝
      --> w : HasDerivAt c.weight (rexp (c.κ * rexp τ - c.p * τ) * (c.κ * rexp τ - c.p * 1)) τ
      refine (w.fun_mul ((hder hf _).comp τ z)).congr_deriv ?_
      --> ⊢ rexp (c.κ * rexp τ - c.p * τ) * (c.κ * rexp τ - c.p * 1) * (f ∘ c.toZ) τ + c.weight τ * (deriv f (c.toZ τ) * (2 * (rexp ((τ - log c.L) / ↑c.m) * (1 / ↑c.m)))) = c.weight τ * c.O f (c.toZ τ)
      rw [O, c.R_toZ hm hL]; simp only [weight, toZ, Function.comp]; /-> ⊢ … * f (2 * rexp ((τ - log c.L) / ↑c.m) - 1) + rexp (c.κ * rexp τ - c.p * τ) * (deriv f (2 * rexp ((τ - log c.L) / ↑c.m) - 1) * …) = rexp (c.κ * rexp τ - c.p * τ) * ((1 + (2 * rexp ((τ - log c.L) / ↑c.m) - 1)) / ↑c.m * deriv f (2 * rexp ((τ - log c.L) / ↑c.m) - 1) + (c.κ * rexp τ - c.p) * f (2 * rexp ((τ - log c.L) / ↑c.m) - 1)) -/ ring
    have angular {f : ℝ → ℝ} (hf : ContDiff ℝ ∞ f) {a : Conf c.D → ℝ} {g l} (j : Jet a x g l) (h : |a x| ≤ π / 4) :=
      have dt (a) (h : cos (a / 4) ≠ 0) : HasDerivAt (fun a => tan (a / 4)) ((1 + tan (a / 4) ^ 2) / 4) a :=
        (HasDerivAt.comp a (h₂ := tan) (h := fun a => a / 4) (hasDerivAt_tan h) ((hasDerivAt_id' a).div_const 4)).congr_deriv (by rw [← inv_one_add_tan_sq h]; /-> f : ℝ → ℝ;  hf : ContDiff ℝ ∞ f;  a✝ : Conf c.D → ℝ;  g : Vec c.D;  l : ℝ;  j : Jet a✝ x g l;  h✝ : |a✝ x| ≤ π / 4;  a : ℝ;  h : cos (a / 4) ≠ 0  ⊢ 1 / (1 + tan (a / 4) ^ 2)⁻¹ * (1 / 4) = (1 + tan (a / 4) ^ 2) / 4 -/ field_simp)
      j.comp (fun a => f (toX a)) (fun a => deriv f (toX a) * ((1 + tan (a / 4) ^ 2) / 4 / t0))
        (hf.contDiffAt.comp _ (((contDiffAt_tan.2 (cos_quarter h)).comp (a x) (contDiffAt_id.div_const 4)).div_const t0))
        (((show Continuous fun a => cos (a / 4) by fun_prop).continuousAt.eventually_ne (cos_quarter h)).mono
          fun a h => (hder hf (toX a)).comp a ((dt a h).div_const t0))
        (((hder (dsm hf) (toX (a x))).comp (a x) (h := toX) ((dt _ (cos_quarter h)).div_const t0)).fun_mul
          (((((dt _ (cos_quarter h)).fun_pow 2).const_add 1).div_const 4).div_const t0))
    have jr := hx.jet_log.comp (fun τ => c.weight τ * u (c.toZ τ)) _ (ContDiff.contDiffAt (by unfold weight toZ; /-> ⊢ ContDiff ℝ ∞ fun τ => rexp (c.κ * rexp τ - c.p * τ) * u (2 * rexp ((τ - log c.L) / ↑c.m) - 1) -/ fun_prop))
      (.of_forall (radial hu)) (radial (c.O_smooth hu) _)
    --> jr : Jet (fun y => c.weight (logR y) * u (c.toZ (logR y))) x ((c.weight (logR x) * c.O u (c.toZ (logR x))) • gradLog x) (c.weight (logR x) * c.O u (c.toZ (logR x)) * ((2 * ↑c.D - 2) / radius x ^ 2) + c.weight (logR x) * c.O (c.O u) (c.toZ (logR x)) * gradLog x ⬝ᵥ gradLog x)
    refine ⟨_, _, (jr.mul ((angular hv ja la).mul (angular hw jb lb))).fun fun y => by simp only [wave, mul_assoc], ?_⟩
    have eSS : c.SS (toX (angA x)) (toX (angB x)) = c.cf 3 (toX (angA x)) * c.cf 3 (toX (angB x)) * S := by rw [SS, a2, b2, eS]; /-> ⊢ c.cf 3 (toX (angA x)) * (cos (2 * angA x) / 2) * c.cf 3 (toX (angB x)) + c.cf 3 (toX (angB x)) * (cos (2 * angB x) / 2) * c.cf 3 (toX (angA x)) = … * ((cos (2 * angA x) + cos (2 * angB x)) / 2) -/ ring
    have eUU : c.UU (toX (angA x)) (toX (angB x)) = c.cf 3 (toX (angA x)) * c.cf 3 (toX (angB x)) * (S * radius x * pot c.Z x) := by
      rw [UU, a4, a5, a6, a7, b4, b5, b6, b7, V, coulomb, coulomb]; ring
    rw [c.Op_prod, eSS, eUU, Kin]
    simp only [mul_comm (v _) (w (toX (angB x))), Ang_mul]
    simp only [Ang, Rad, c.R_toZ hm hL, a0, a1, b0, b1, wave, dotProduct_add, smul_dotProduct, dotProduct_smul, smul_eq_mul,
      aa, bb, ab, ta, tb, hx.log_dot, show exp (logR x) = radius x from rfl, Function.comp]
    generalize 1 + tan (angA x / 4) ^ 2 = wa, 1 + tan (angB x / 4) ^ 2 = wb
    --> wa wb : ℝ  ⊢ (long)
    have := t0_pos
    --> this : 0 < t0  ⊢ (long)
    norm_num
    field_simp
    ring

/-! ## The maximum principle on the cube -/
lemma min_derivs {f : ℝ → ℝ} (hf : ContDiff ℝ ∞ f) (h : ∀ t, |t| ≤ 1 → 0 ≤ f t) {x : ℝ} (hx : |x| ≤ 1) (h0 : f x = 0) :
    (x < 1 → 0 ≤ deriv f x) ∧ (-1 < x → deriv f x ≤ 0) ∧ (x < 1 → -1 < x → 0 ≤ deriv (deriv f) x) := by
  have key (y) (hy : |y| ≤ 1) : 0 ≤ (y - x) * deriv f x := by
    have : IsMinOn f (Set.Icc (-1) 1) x := fun t ht => by simpa [h0] using h t (abs_le.2 ht)
    simpa using this.localize.hasFDerivWithinAt_nonneg (hder hf x).hasFDerivAt.hasFDerivWithinAt
      (sub_mem_posTangentConeAt_of_segment_subset ((convex_Icc _ _).segment_subset (abs_le.1 hx) (abs_le.1 hy)))
  have a (h : x < 1) : 0 ≤ deriv f x := by nlinarith [key 1 (by simp)]
  have b (h : -1 < x) : deriv f x ≤ 0 := by nlinarith [key (-1) (by simp)]
  refine ⟨a, b, fun h1 h2 => le_of_not_gt fun neg => ?_⟩
  --> h1 : x < 1;  h2 : -1 < x;  neg : deriv (deriv f) x < 0  ⊢ False
  have e : f =ᶠ[𝓝 x] fun _ => 0 := by
    filter_upwards [isLocalMax_of_deriv_deriv_neg neg (le_antisymm (b h2) (a h1)) hf.continuous.continuousAt, Icc_mem_nhds h2 h1] with t ht hI
    --> t : ℝ;  ht : f t ≤ f x;  hI : t ∈ Set.Icc (-1) 1  ⊢ f t = 0
    exact le_antisymm (h0 ▸ ht) (h t (abs_le.2 hI))
  --> e : f =ᶠ[𝓝 x] fun x => 0
  simp [e.deriv.deriv_eq] at neg

lemma exists_angle {x : ℝ} (hx : |x| ≤ 1) : ∃ a, |a| ≤ π / 4 ∧ toX a = x ∧ 0 ≤ cos (2 * a) ∧ (x = 1 → 2 * a = π / 2) ∧ (x = -1 → 2 * a = -(π / 2)) := by
  have := pi_pos; have := t0_pos
  --> this✝ : 0 < π;  this : 0 < t0
  have e : arctan t0 = π / 16 := arctan_tan (by linarith) (by linarith)
  obtain ⟨h1, h2⟩ := abs_le.1 hx
  --> h1 : -1 ≤ x;  h2 : x ≤ 1
  have a : arctan (t0 * x) ≤ π / 16 := e ▸ arctan_mono (by nlinarith)
  have b : -(π / 16) ≤ arctan (t0 * x) := by rw [← e, ← arctan_neg]; /-> ⊢ arctan (-t0) ≤ arctan (t0 * x) -/ exact arctan_mono (by nlinarith)
  refine ⟨4 * arctan (t0 * x), abs_le.2 ⟨by linarith, by linarith⟩, by simp [toX, t0_pos.ne'],
    cos_nonneg_of_mem_Icc ⟨by linarith, by linarith⟩, ?_, ?_⟩ <;> rintro rfl <;> simp [e] <;> ring

lemma Par.SS_nonneg {x y : ℝ} (hx : |x| ≤ 1) (hy : |y| ≤ 1) : 0 ≤ c.SS x y := by
  obtain ⟨a, la, rfl, ca, -⟩ := exists_angle hx
  --> a : ℝ;  la : |a| ≤ π / 4;  hx : |toX a| ≤ 1;  ca : 0 ≤ cos (2 * a)  ⊢ 0 ≤ c.SS (toX a) y
  obtain ⟨b, lb, rfl, cb, -⟩ := exists_angle hy
  --> b : ℝ;  lb : |b| ≤ π / 4;  hy : |toX b| ≤ 1;  cb : 0 ≤ cos (2 * b)  ⊢ 0 ≤ c.SS (toX a) (toX b)
  obtain ⟨Ma, -, -, a2, -⟩ := c.cf_toX la
  --> Ma : 0 < c.cf 3 (toX a);  a2 : c.cf 2 (toX a) = c.cf 3 (toX a) * (cos (2 * a) / 2)
  obtain ⟨Mb, -, -, b2, -⟩ := c.cf_toX lb
  --> Mb : 0 < c.cf 3 (toX b);  b2 : c.cf 2 (toX b) = c.cf 3 (toX b) * (cos (2 * b) / 2)
  rw [SS, a2, b2]; /-> ⊢ 0 ≤ c.cf 3 (toX a) * (cos (2 * a) / 2) * c.cf 3 (toX b) + c.cf 3 (toX b) * (cos (2 * b) / 2) * c.cf 3 (toX a) -/ positivity

lemma Par.Ang_min (hD : 3 ≤ c.D) {f : ℝ → ℝ} (hf : ContDiff ℝ ∞ f) (h : ∀ t, |t| ≤ 1 → 0 ≤ f t) {x : ℝ} (hx : |x| ≤ 1) (h0 : f x = 0) :
    c.Ang f x ≤ 0 := by
  obtain ⟨d1, d2, d3⟩ := min_derivs hf h hx h0
  --> d1 : x < 1 → 0 ≤ deriv f x;  d2 : -1 < x → deriv f x ≤ 0;  d3 : x < 1 → -1 < x → 0 ≤ deriv (deriv f) x
  obtain ⟨a, la, e, ca, e1, e2⟩ := exists_angle hx
  --> a : ℝ;  la : |a| ≤ π / 4;  e : toX a = x;  ca : 0 ≤ cos (2 * a);  e1 : x = 1 → 2 * a = π / 2
  --> e2 : x = -1 → 2 * a = -(π / 2)
  obtain ⟨Ma, a0, a1, -⟩ := c.cf_toX la
  --> Ma : 0 < c.cf 3 (toX a)
  --> a0 : c.cf 0 (toX a) = -(c.cf 3 (toX a) * cos (2 * a) * ((1 + tan (a / 4) ^ 2) / 4 / t0) ^ 2)
  --> a1 : c.cf 1 (toX a) = c.cf 3 (toX a) * ((↑c.D - 1) * sin (2 * a) - cos (2 * a) * tan (a / 4) / 2) * ((1 + tan (a / 4) ^ 2) / 4 / t0)
  have := t0_pos
  --> this : 0 < t0
  have hD : (0 : ℝ) < c.D - 1 := by rw [sub_pos]; norm_cast; /-> ⊢ 1 < c.D -/ omega
  have hw : 0 < (1 + tan (a / 4) ^ 2) / 4 / t0 := by positivity
  rw [e] at Ma a0 a1
  --> Ma : 0 < c.cf 3 x;  a0 : c.cf 0 x = -(c.cf 3 x * cos (2 * a) * ((1 + tan (a / 4) ^ 2) / 4 / t0) ^ 2)
  --> a1 : c.cf 1 x = c.cf 3 x * … * ((1 + tan (a / 4) ^ 2) / 4 / t0)
  rw [Ang, a0, a1]
  --> ⊢ -(c.cf 3 x * cos (2 * a) * ((1 + tan (a / 4) ^ 2) / 4 / t0) ^ 2) * deriv (deriv f) x + c.cf 3 x * ((↑c.D - 1) * sin (2 * a) - cos (2 * a) * tan (a / 4) / 2) * ((1 + tan (a / 4) ^ 2) / 4 / t0) * deriv f x ≤ 0
  generalize (1 + tan (a / 4) ^ 2) / 4 / t0 = w at *
  --> w : ℝ;  a0 : c.cf 0 x = -(c.cf 3 x * cos (2 * a) * w ^ 2)
  --> a1 : c.cf 1 x = c.cf 3 x * ((↑c.D - 1) * sin (2 * a) - cos (2 * a) * tan (a / 4) / 2) * w;  hw : 0 < w
  --> ⊢ -(c.cf 3 x * cos (2 * a) * w ^ 2) * deriv (deriv f) x + … * w * deriv f x ≤ 0
  have k := mul_pos (mul_pos Ma hD) hw
  --> k : 0 < c.cf 3 x * (↑c.D - 1) * w
  rcases (abs_le.1 hx).2.eq_or_lt with h1 | h1
  --> h1 : x = 1
  · rw [e1 h1, cos_pi_div_two, sin_pi_div_two]; /-> ⊢ -(c.cf 3 x * 0 * w ^ 2) * deriv (deriv f) x + c.cf 3 x * ((↑c.D - 1) * 1 - 0 * tan (a / 4) / 2) * w * deriv f x ≤ 0 -/ nlinarith [d2 (by linarith)]
  --> h1 : x < 1
  rcases (abs_le.1 hx).1.eq_or_lt with h2 | h2
  --> h2 : -1 = x
  · rw [e2 h2.symm, cos_neg, sin_neg, cos_pi_div_two, sin_pi_div_two]; /-> ⊢ -(c.cf 3 x * 0 * w ^ 2) * deriv (deriv f) x + c.cf 3 x * ((↑c.D - 1) * -1 - 0 * tan (a / 4) / 2) * w * deriv f x ≤ 0 -/ nlinarith [d1 h1]
  --> h2 : -1 < x
  have := d3 h1 h2
  --> this : 0 ≤ deriv (deriv f) x
  rw [le_antisymm (d2 h2) (d1 h1), mul_zero, add_zero, neg_mul, neg_nonpos]; /-> ⊢ 0 ≤ c.cf 3 x * cos (2 * a) * w ^ 2 * deriv (deriv f) x -/ positivity

lemma Par.Op_min (hD : 3 ≤ c.D) (E : ℝ) (hP : Sep P) (h : ∀ z x y, |z| ≤ 1 → |x| ≤ 1 → |y| ≤ 1 → 0 ≤ P z x y) {z x y : ℝ}
    (hz : |z| ≤ 1) (hx : |x| ≤ 1) (hy : |y| ≤ 1) (z1 : z < 1) (h0 : P z x y = 0) : c.Op E P z x y ≤ 0 := by
  have M (x) : 0 ≤ c.cf 3 x := by simp only [cf, poly]; /-> ⊢ 0 ≤ (1 + (t0 * x) ^ 2) ^ 4 -/ positivity
  have a := mul_nonpos_of_nonpos_of_nonneg (c.Ang_min hD (hP.sx z y) (fun t ht => h z t y hz ht hy) hx h0) (M y)
  --> a : c.Ang (fun x => P z x y) x * c.cf 3 y ≤ 0
  have b := mul_nonpos_of_nonpos_of_nonneg (c.Ang_min hD (hP.sy z x) (fun t ht => h z x t hz hx ht) hy h0) (M x)
  --> b : c.Ang (fun y => P z x y) y * c.cf 3 x ≤ 0
  suffices r : c.Rad E (fun z => P z x y) z ≤ 0 by
    --> r : c.Rad E (fun z => P z x y) z ≤ 0
    simp only [Op, Kin, h0]
    --> ⊢ c.Ang (fun x => P z x y) x * c.cf 3 y + c.Ang (fun y => P z x y) y * c.cf 3 x + c.SS x y * c.Rad E (fun z => P z x y) z + c.UU x y * (c.R z * 0) ≤ 0
    linarith [mul_nonpos_of_nonneg_of_nonpos (c.SS_nonneg hx hy) r]
  have hf := hP.sz x y
  --> hf : ContDiff ℝ ∞ fun z => P z x y
  obtain ⟨d1, d2, d3⟩ := min_derivs hf (fun t ht => h t x y ht hx hy) hz h0
  --> d1 : z < 1 → 0 ≤ deriv (fun z => P z x y) z;  d2 : -1 < z → deriv (fun z => P z x y) z ≤ 0
  --> d3 : z < 1 → -1 < z → 0 ≤ deriv (deriv fun z => P z x y) z
  have : deriv (c.O fun z => P z x y) z = _ := (((((hasDerivAt_id' z).const_add 1).div_const (c.m : ℝ)).fun_mul (hder (dsm hf) z)).fun_add
    ((((hder c.R_smooth z).const_mul c.κ).sub_const c.p).fun_mul (hder hf z))).deriv
  --> this : deriv (c.O fun z => P z x y) z = 1 / ↑c.m * deriv (fun z => P z x y) z + (1 + z) / ↑c.m * deriv (deriv fun z => P z x y) z + (c.κ * deriv c.R z * P z x y + (c.κ * c.R z - c.p) * deriv (fun z => P z x y) z)
  rw [Rad, O, this, O]
  simp only [h0]
  --> ⊢ -(1 / 2) * ((1 + z) / ↑c.m * (1 / ↑c.m * deriv (fun z => P z x y) z + (1 + z) / ↑c.m * deriv (deriv fun z => P z x y) z + (c.κ * deriv c.R z * 0 + (c.κ * c.R z - c.p) * deriv (fun z => P z x y) z)) + (c.κ * c.R z - c.p) * ((1 + z) / ↑c.m * deriv (fun z => P z x y) z + (c.κ * c.R z - c.p) * 0)) - (↑c.D - 1) * ((1 + z) / ↑c.m * deriv (fun z => P z x y) z + (c.κ * c.R z - c.p) * 0) - E * (c.R z * (c.R z * 0)) ≤ 0
  rcases (abs_le.1 hz).1.eq_or_lt with rfl | h2
  --> hz : |(-1)| ≤ 1;  z1 : -1 < 1;  h0 : P (-1) x y = 0;  a : c.Ang (fun x => P (-1) x y) x * c.cf 3 y ≤ 0
  --> b : c.Ang (fun y => P (-1) x y) y * c.cf 3 x ≤ 0;  d1 : -1 < 1 → 0 ≤ deriv (fun z => P z x y) (-1)
  --> d2 : -1 < -1 → deriv (fun z => P z x y) (-1) ≤ 0
  --> d3 : -1 < 1 → -1 < -1 → 0 ≤ deriv (deriv fun z => P z x y) (-1)
  --> this : deriv (c.O fun z => P z x y) (-1) = 1 / ↑c.m * deriv (fun z => P z x y) (-1) + (1 + -1) / ↑c.m * deriv (deriv fun z => P z x y) (-1) + (c.κ * deriv c.R (-1) * P (-1) x y + (c.κ * c.R (-1) - c.p) * deriv (fun z => P z x y) (-1))
  --> ⊢ (long)
  · simp
  --> h2 : -1 < z
  rw [le_antisymm (d2 h2) (d1 z1)]
  --> ⊢ -(1 / 2) * ((1 + z) / ↑c.m * (1 / ↑c.m * 0 + … + (c.κ * deriv c.R z * 0 + (c.κ * c.R z - c.p) * 0)) + (c.κ * c.R z - c.p) * ((1 + z) / ↑c.m * 0 + (c.κ * c.R z - c.p) * 0)) - (↑c.D - 1) * ((1 + z) / ↑c.m * 0 + (c.κ * c.R z - c.p) * 0) - E * (c.R z * (c.R z * 0)) ≤ 0
  linarith [mul_nonneg (sq_nonneg ((1 + z) / c.m)) (d3 z1 h2)]

def cube : Set (ℝ × ℝ × ℝ) := {q | |q.1| ≤ 1 ∧ |q.2.1| ≤ 1 ∧ |q.2.2| ≤ 1}
lemma cube_compact : IsCompact cube := by
  rw [show cube = Metric.closedBall 0 1 from Set.ext fun q => by simp [cube, Prod.norm_def]]
  --> ⊢ IsCompact (Metric.closedBall 0 1)
  exact isCompact_closedBall _ _

/-- A supersolution that lies above a subsolution, and is positive at the outer boundary, is positive. -/
theorem Par.positive (hD : 3 ≤ c.D) {E E' : ℝ} (hE : E ≤ E') (hP : Sep P) (hQ : Sep Q)
    (h : ∀ z x y, |z| ≤ 1 → |x| ≤ 1 → |y| ≤ 1 → 0 < c.Op E P z x y ∧ c.Op E' Q z x y < 0 ∧ Q z x y < P z x y)
    (edge : ∀ x y, |x| ≤ 1 → |y| ≤ 1 → 0 < P 1 x y) : ∀ z x y, |z| ≤ 1 → |x| ≤ 1 → |y| ≤ 1 → 0 < P z x y := by
  have gap (z x y hz hx hy) := sub_pos.2 (h z x y hz hx hy).2.2
  --> gap : ∀ (z x y : ℝ), |z| ≤ 1 → |x| ≤ 1 → |y| ≤ 1 → 0 < P z x y - Q z x y
  obtain ⟨⟨z, x, y⟩, ⟨hz, hx, hy⟩, hmin⟩ := cube_compact.exists_isMinOn (f := fun q => P q.1 q.2.1 q.2.2 / (P q.1 q.2.1 q.2.2 - Q q.1 q.2.1 q.2.2))
    ⟨0, by simp [cube]⟩ (hP.cont.continuousOn.div (hP.cont.sub hQ.cont).continuousOn fun q hq => (gap _ _ _ hq.1 hq.2.1 hq.2.2).ne')
  --> z x y : ℝ
  --> hmin : IsMinOn (fun q => P q.1 q.2.1 q.2.2 / (P q.1 q.2.1 q.2.2 - Q q.1 q.2.1 q.2.2)) cube (z, x, y)
  --> hz : |(z, x, y).1| ≤ 1;  hx : |(z, x, y).2.1| ≤ 1;  hy : |(z, x, y).2.2| ≤ 1
  dsimp only at hz hx hy
  --> hz : |z| ≤ 1;  hx : |x| ≤ 1;  hy : |y| ≤ 1
  have g := gap z x y hz hx hy
  --> g : 0 < P z x y - Q z x y
  have e := div_mul_cancel₀ (P z x y) g.ne'
  --> e : P z x y / (P z x y - Q z x y) * (P z x y - Q z x y) = P z x y
  have low (z' x' y' hz hx hy) := (le_div_iff₀ (gap z' x' y' hz hx hy)).1 (isMinOn_iff.1 hmin (z', x', y') ⟨hz, hx, hy⟩)
  --> low : ∀ (z' x' y' : ℝ), |z'| ≤ 1 → |x'| ≤ 1 → |y'| ≤ 1 → P (z, x, y).1 (z, x, y).2.1 (z, x, y).2.2 / (P (z, x, y).1 (z, x, y).2.1 (z, x, y).2.2 - Q (z, x, y).1 (z, x, y).2.1 (z, x, y).2.2) * (P z' x' y' - Q z' x' y') ≤ P (z', x', y').1 (z', x', y').2.1 (z', x', y').2.2
  dsimp only at low
  --> low : ∀ (z' x' y' : ℝ), |z'| ≤ 1 → |x'| ≤ 1 → |y'| ≤ 1 → P z x y / (P z x y - Q z x y) * (P z' x' y' - Q z' x' y') ≤ P z' x' y'
  generalize P z x y / (P z x y - Q z x y) = t at *
  --> t : ℝ;  e : t * (P z x y - Q z x y) = P z x y
  --> low : ∀ (z' x' y' : ℝ), |z'| ≤ 1 → |x'| ≤ 1 → |y'| ≤ 1 → t * (P z' x' y' - Q z' x' y') ≤ P z' x' y'
  rcases lt_or_ge 0 t with ht | ht
  --> ht : 0 < t
  · exact fun z x y hz hx hy => (mul_pos ht (gap z x y hz hx hy)).trans_le (low z x y hz hx hy)
  --> ht : t ≤ 0
  have neg : P z x y ≤ 0 := by nlinarith
  have z1 : z < 1 := (abs_le.1 hz).2.lt_of_ne (by rintro rfl; /-> hmin : IsMinOn (fun q => P q.1 q.2.1 q.2.2 / (P q.1 q.2.1 q.2.2 - Q q.1 q.2.1 q.2.2)) cube (1, x, y);  hz : |1| ≤ 1;  g : 0 < P 1 x y - Q 1 x y;  e : t * (P 1 x y - Q 1 x y) = P 1 x y;  neg : P 1 x y ≤ 0  ⊢ False -/ exact (edge x y hx hy).not_ge neg)
  have := c.Op_min hD E ((hP.mul (1 - t)).add (hQ.mul t)) (fun z x y hz hx hy => by linarith [low z x y hz hx hy]) hz hx hy z1 (by linarith)
  --> this : c.Op E (fun z x y => (1 - t) * P z x y + t * Q z x y) z x y ≤ 0
  rw [c.Op_add E (hP.mul _) (hQ.mul _), c.Op_mul, c.Op_mul] at this
  --> this : (1 - t) * c.Op E P z x y + t * c.Op E Q z x y ≤ 0
  obtain ⟨a, b, -⟩ := h z x y hz hx hy
  --> a : 0 < c.Op E P z x y;  b : c.Op E' Q z x y < 0
  have q : c.Op E Q z x y < 0 := by
    rw [c.Op_energy E E']
    --> ⊢ c.Op E' Q z x y + (E' - E) * (c.SS x y * c.R z ^ 2) * Q z x y < 0
    nlinarith [mul_nonneg (sub_nonneg.2 hE) (mul_nonneg (c.SS_nonneg hx hy) (sq_nonneg (c.R z)))]
  nlinarith

end Helium
end

/-! ## Bounds from a supersolution and a subsolution on the cube -/
noncomputable section
namespace Helium
open Filter Topology Real
open scoped ContDiff

/-- The function that blends the inner vector field into the outer one. -/
lemma blend {k : ℝ} (hk : 0 < k) (L : ℝ) : ∃ θ : ℝ → ℝ, ContDiff ℝ 1 θ ∧ (∀ τ, L < exp τ → θ τ = 0) ∧ ∀ τ, ∃ t, θ τ = t ^ 2 ∧
    t ^ 2 ≤ 1 ∧ HasDerivAt θ (-2 * k * t * (1 - t ^ 2) * exp τ) τ ∧ 1 - t ^ 2 ≤ 4 * exp (2 * k * (exp τ - L)) := by
  have d (s : ℝ) : HasDerivAt (fun s : ℝ => max s 0 ^ 2) (2 * max s 0) s := by
    refine hasDerivAt_of_hasDerivAt_of_ne' (x := 0) (g := fun s => 2 * max s 0) (fun s hs => ?_) (by fun_prop) (by fun_prop) s
    --> hs : s ≠ 0
    rcases hs.lt_or_gt with h | h
    --> h : s < 0
    · exact ((hasDerivAt_const s 0).congr_of_eventuallyEq ((eventually_le_nhds h).mono fun t ht => by simp [ht])).congr_deriv (by simp [h.le])
    --> h : 0 < s
    · exact ((hasDerivAt_pow 2 s).congr_of_eventuallyEq ((eventually_ge_nhds h).mono fun t ht => by simp [ht])).congr_deriv (by simp [h.le])
  have c : ContDiff ℝ 1 fun s : ℝ => max s 0 ^ 2 :=
    contDiff_one_iff_deriv.2 ⟨fun s => (d s).differentiableAt, by rw [funext fun s => (d s).deriv]; /-> ⊢ Continuous fun s => 2 * max s 0 -/ fun_prop⟩
  refine ⟨fun τ => max ((1 - exp (2 * k * (exp τ - L))) / (1 + exp (2 * k * (exp τ - L)))) 0 ^ 2,
    c.comp (ContDiff.div (by fun_prop) (by fun_prop) fun _ => by positivity), fun τ h => ?_, fun τ => ?_⟩
  --> τ : ℝ;  h : L < rexp τ
  --> ⊢ (fun τ => max ((1 - rexp (2 * k * (rexp τ - L))) / (1 + rexp (2 * k * (rexp τ - L)))) 0 ^ 2) τ = 0
  · beta_reduce
    --> ⊢ max ((1 - rexp (2 * k * (rexp τ - L))) / (1 + rexp (2 * k * (rexp τ - L)))) 0 ^ 2 = 0
    rw [max_eq_right (div_nonpos_of_nonpos_of_nonneg (sub_nonpos.2 (one_le_exp (by nlinarith))) (by positivity))]; /-> ⊢ 0 ^ 2 = 0 -/ simp
  --> τ : ℝ
  --> ⊢ ∃ t, (fun τ => max ((1 - rexp (2 * k * (rexp τ - L))) / (1 + rexp (2 * k * (rexp τ - L)))) 0 ^ 2) τ = t ^ 2 ∧ t ^ 2 ≤ 1 ∧ HasDerivAt (fun τ => max ((1 - rexp (2 * k * (rexp τ - L))) / (1 + rexp (2 * k * (rexp τ - L)))) 0 ^ 2) (-2 * k * t * (1 - t ^ 2) * rexp τ) τ ∧ …
  have dv := (((hasDerivAt_exp τ).sub_const L).const_mul (2 * k)).exp
  --> dv : HasDerivAt (fun x => rexp (2 * k * (rexp x - L))) (rexp (2 * k * (rexp τ - L)) * (2 * k * rexp τ)) τ
  have dθ := (d _).comp τ ((dv.const_sub 1).fun_div (dv.const_add 1) (by positivity))
  have pv := exp_pos (2 * k * (exp τ - L))
  --> pv : 0 < rexp (2 * k * (rexp τ - L))
  refine ⟨_, rfl, ?_, dθ.congr_deriv ?_, ?_⟩ <;> clear dv dθ <;> generalize exp (2 * k * (exp τ - L)) = v at *
  --> v : ℝ;  pv : 0 < v  ⊢ max ((1 - v) / (1 + v)) 0 ^ 2 ≤ 1
  · exact pow_le_one₀ (le_max_right _ _) (max_le ((div_le_one (by positivity)).2 (by linarith)) zero_le_one)
  --> v : ℝ;  pv : 0 < v
  --> ⊢ 2 * max ((1 - v) / (1 + v)) 0 * ((-(v * (2 * k * rexp τ)) * (1 + v) - (1 - v) * (v * (2 * k * rexp τ))) / (1 + v) ^ 2) = -2 * k * max ((1 - v) / (1 + v)) 0 * (1 - max ((1 - v) / (1 + v)) 0 ^ 2) * rexp τ
  · rcases le_total ((1 - v) / (1 + v)) 0 with h | h
    --> h : (1 - v) / (1 + v) ≤ 0
    · simp [h]
    --> h : 0 ≤ (1 - v) / (1 + v)
    · rw [max_eq_left h]; field_simp; /-> ⊢ 2 * v * (1 - v) * (-(1 + v) - (1 - v)) = -((1 - v) * ((1 + v) ^ 2 - (1 - v) ^ 2)) -/ ring
  --> v : ℝ;  pv : 0 < v  ⊢ 1 - max ((1 - v) / (1 + v)) 0 ^ 2 ≤ 4 * v
  · rcases le_total ((1 - v) / (1 + v)) 0 with h | h
    --> h : (1 - v) / (1 + v) ≤ 0
    · rw [max_eq_right h]; /-> ⊢ 1 - 0 ^ 2 ≤ 4 * v -/ linarith [(div_le_iff₀ (by positivity)).1 h]
    --> h : 0 ≤ (1 - v) / (1 + v)
    · rw [max_eq_left h, show 1 - ((1 - v) / (1 + v)) ^ 2 = 4 * v / (1 + v) ^ 2 by field_simp; /-> ⊢ (1 + v) ^ 2 - (1 - v) ^ 2 = v * 4 -/ ring]
      --> ⊢ 4 * v / (1 + v) ^ 2 ≤ 4 * v
      exact div_le_self (by positivity) (by nlinarith)

variable (c : Par) {P : ℝ → ℝ → ℝ → ℝ}

lemma Par.toZ_le (hL : 0 < c.L) {τ : ℝ} (h : exp τ ≤ c.L) : |c.toZ τ| ≤ 1 := by
  have : exp ((τ - log c.L) / c.m) ≤ 1 :=
    exp_le_one_iff.2 (div_nonpos_of_nonpos_of_nonneg (sub_nonpos.2 ((le_log_iff_exp_le hL).2 h)) (by positivity))
  rw [toZ, abs_le]; /-> ⊢ -1 ≤ 2 * rexp ((τ - log c.L) / ↑c.m) - 1 ∧ 2 * rexp ((τ - log c.L) / ↑c.m) - 1 ≤ 1 -/ constructor <;> linarith [exp_pos ((τ - log c.L) / c.m)]

theorem Par.lower_bound (hD : 3 ≤ c.D) (hm : 0 < c.m) (hL : 0 < c.L) (Z0 : 0 < c.Z) {E leak α k far h pull push : ℝ}
    (eα : α = 2 * c.Z / (c.D - 1)) (epull : pull = c.Z + α / 2 + h * α - 0.7) (epush : push = (c.D - 1) * h - h ^ 2 / 2)
    (k0 : 0 < k) (far0 : 0 < far) (h0 : 0 < h) (pull0 : 0 < pull) (push0 : 0 < push)
    (hfar : E + leak ≤ -(α ^ 2 / 2) - k ^ 2 / 2 - pull / far) (hleak : pull ^ 2 / push * exp (2 * k * (far - c.L)) ≤ leak)
    (hP : Sep P) (super : ∀ z x y, |z| ≤ 1 → |x| ≤ 1 → |y| ≤ 1 → 0 < P z x y ∧ 0 < c.Op (E + leak) P z x y) : Above c.D c.Z E := by
  have D1 : (0 : ℝ) < c.D - 1 := by rw [sub_pos]; norm_cast; omega
  obtain ⟨θ, θs, θ0, θd⟩ := blend k0 c.L
  --> θ : ℝ → ℝ;  θs : ContDiff ℝ 1 θ;  θ0 : ∀ (τ : ℝ), c.L < rexp τ → θ τ = 0
  --> θd : ∀ (τ : ℝ), ∃ t, θ τ = t ^ 2 ∧ t ^ 2 ≤ 1 ∧ HasDerivAt θ (-2 * k * t * (1 - t ^ 2) * rexp τ) τ ∧ 1 - t ^ 2 ≤ 4 * rexp (2 * k * (rexp τ - c.L))
  refine sum_of_squares hD (fun y => θ (logR y) • ((-(c.wave P y)⁻¹) • grad (c.wave P) y) + (1 - θ (logR y)) • outer α h y) fun x hx => ?_
  --> x : Conf c.D;  hx : Good x
  --> ⊢ ∃ l, Dv (fun y => θ (logR y) • -(c.wave P y)⁻¹ • grad (c.wave P) y + (1 - θ (logR y)) • outer α h y) x l ∧ E ≤ pot c.Z x + (l - (θ (logR x) • -(c.wave P x)⁻¹ • grad (c.wave P) x + (1 - θ (logR x)) • outer α h x) ⬝ᵥ (θ (logR x) • -(c.wave P x)⁻¹ • grad (c.wave P) x + (1 - θ (logR x)) • outer α h x)) / 2
  obtain ⟨lo, dout, hout⟩ := hx.outer (α := α) (by rw [eα]; positivity) h0 Z0 (by rw [eα]; /-> ⊢ 2 * c.Z / (↑c.D - 1) * (↑c.D - 1) = 2 * c.Z -/ field_simp)
  --> lo : ℝ;  dout : Dv (outer α h) x lo
  --> hout : -(α ^ 2 / 2) - (c.Z + α / 2 + h * α - 0.7) / radius x + ((↑c.D - 1) * h - h ^ 2 / 2) / radius x ^ 2 ≤ pot c.Z x + (lo - outer α h x ⬝ᵥ outer α h x) / 2
  rw [← epull, ← epush] at hout
  --> hout : -(α ^ 2 / 2) - pull / radius x + push / radius x ^ 2 ≤ pot c.Z x + (lo - outer α h x ⬝ᵥ outer α h x) / 2
  obtain ⟨t, et, t1, dθ, small⟩ := θd (logR x)
  --> t : ℝ;  et : θ (logR x) = t ^ 2;  t1 : t ^ 2 ≤ 1
  --> dθ : HasDerivAt θ (-2 * k * t * (1 - t ^ 2) * rexp (logR x)) (logR x)
  --> small : 1 - t ^ 2 ≤ 4 * rexp (2 * k * (rexp (logR x) - c.L))
  have pR := radius_pos x
  --> pR : 0 < radius x
  rw [show exp (logR x) = radius x from rfl] at dθ small
  --> dθ : HasDerivAt θ (-2 * k * t * (1 - t ^ 2) * radius x) (logR x)
  --> small : 1 - t ^ 2 ≤ 4 * rexp (2 * k * (radius x - c.L))
  have tail : -leak ≤ (1 - t ^ 2) * (pot c.Z x + (lo - outer α h x ⬝ᵥ outer α h x) / 2 - k ^ 2 / 2 - (E + leak)) := by
    rcases le_total far (radius x) with hR | hR
    --> hR : far ≤ radius x
    · have : pull / radius x ≤ pull / far := by gcongr
      exact (neg_nonpos.2 (le_trans (by positivity) hleak)).trans (mul_nonneg (by linarith) (by linarith [div_pos push0 (pow_pos pR 2)]))
    --> hR : radius x ≤ far
    · have a : 0 ≤ push / radius x ^ 2 - pull / radius x + pull ^ 2 / push / 4 := by
        rw [show push / radius x ^ 2 - pull / radius x + pull ^ 2 / push / 4 = (push / radius x - pull / 2) ^ 2 / push by field_simp; /-> ⊢ (push * (push - radius x * pull) * 4 + radius x ^ 2 * pull ^ 2) * 2 ^ 2 = 4 * (push * 2 - radius x * pull) ^ 2 -/ ring]
        --> ⊢ 0 ≤ (push / radius x - pull / 2) ^ 2 / push
        positivity
      have b : 1 - t ^ 2 ≤ 4 * exp (2 * k * (far - c.L)) := small.trans (by gcongr)
      have b := mul_le_mul_of_nonneg_right b (show 0 ≤ pull ^ 2 / push / 4 by positivity)
      --> b : (1 - t ^ 2) * (pull ^ 2 / push / 4) ≤ 4 * rexp (2 * k * (far - c.L)) * (pull ^ 2 / push / 4)
      refine le_trans ?_ (mul_le_mul_of_nonneg_left (b := -(pull ^ 2 / push / 4)) (by linarith [div_pos pull0 far0]) (sub_nonneg.2 t1))
      --> ⊢ -leak ≤ (1 - t ^ 2) * -(pull ^ 2 / push / 4)
      linarith
  rcases lt_or_ge c.L (radius x) with hR | hR
  --> hR : c.L < radius x
  · refine ⟨lo, dout.congr ?_, ?_⟩
    --> ⊢ (fun y => θ (logR y) • -(c.wave P y)⁻¹ • grad (c.wave P) y + (1 - θ (logR y)) • outer α h y) =ᶠ[𝓝 x] outer α h
    · filter_upwards [hx.jet_log.1.continuousAt.rexp.eventually (eventually_gt_nhds hR)] with y hy
      --> y : Conf c.D;  hy : c.L < rexp (logR y)
      --> ⊢ θ (logR y) • -(c.wave P y)⁻¹ • grad (c.wave P) y + (1 - θ (logR y)) • outer α h y = outer α h y
      simp [θ0 _ hy]
    --> ⊢ E ≤ pot c.Z x + (lo - …) / 2
    · rw [← et, θ0 _ hR] at tail
      --> tail : -leak ≤ (1 - 0) * (pot c.Z x + (lo - outer α h x ⬝ᵥ outer α h x) / 2 - k ^ 2 / 2 - (E + leak))
      simp only [θ0 _ hR, zero_smul, zero_add, sub_zero, one_smul]; /-> ⊢ E ≤ pot c.Z x + (lo - outer α h x ⬝ᵥ outer α h x) / 2 -/ linarith [sq_nonneg k]
  --> hR : radius x ≤ c.L
  obtain ⟨w, w0, la, lb, H⟩ := c.hamiltonian hm hL (E + leak) hx
  --> w : ℝ;  w0 : 0 < w;  la : |toX (angA x)| ≤ 1;  lb : |toX (angB x)| ≤ 1
  --> H : ∀ (P : ℝ → ℝ → ℝ → ℝ), Sep P → ∃ g l, Jet (c.wave P) x g l ∧ (pot c.Z x - (E + leak)) * c.wave P x - l / 2 = w * c.Op (E + leak) P (c.toZ (logR x)) (toX (angA x)) (toX (angB x))
  obtain ⟨g, l, jet, e⟩ := H P hP
  --> g : Vec c.D;  l : ℝ;  jet : Jet (c.wave P) x g l
  --> e : (pot c.Z x - (E + leak)) * c.wave P x - l / 2 = w * c.Op (E + leak) P (c.toZ (logR x)) (toX (angA x)) (toX (angB x))
  obtain ⟨P0, Op0⟩ := super _ _ _ (c.toZ_le hL hR) la lb
  --> P0 : 0 < P (c.toZ (logR x)) (toX (angA x)) (toX (angB x))
  --> Op0 : 0 < c.Op (E + leak) P (c.toZ (logR x)) (toX (angA x)) (toX (angB x))
  have φ0 : 0 < c.wave P x := mul_pos (exp_pos _) P0
  obtain ⟨li, din, hin⟩ : ∃ li, Dv (fun y => (-(c.wave P y)⁻¹) • grad (c.wave P) y) x li ∧
      E + leak ≤ pot c.Z x + (li - ((-(c.wave P x)⁻¹) • grad (c.wave P) x) ⬝ᵥ ((-(c.wave P x)⁻¹) • grad (c.wave P) x)) / 2 := by
    refine ⟨_, jet.dv.smul (jet.gr.comp (fun t => -t⁻¹) (contDiffAt_inv ℝ φ0.ne').neg (hasDerivAt_inv φ0.ne').fun_neg), ?_⟩
    --> ⊢ E + leak ≤ pot c.Z x + (-(c.wave P x)⁻¹ * l + grad (c.wave P) x ⬝ᵥ - -(c.wave P x ^ 2)⁻¹ • g - …) / 2
    have := (div_pos (e ▸ mul_pos w0 Op0) φ0).le
    --> this : 0 ≤ ((pot c.Z x - (E + leak)) * c.wave P x - l / 2) / c.wave P x
    rw [sub_div, mul_div_cancel_right₀ _ φ0.ne'] at this
    --> this : 0 ≤ pot c.Z x - (E + leak) - l / 2 / c.wave P x
    simp only [jet.2, smul_dotProduct, dotProduct_smul, smul_eq_mul]
    --> ⊢ E + leak ≤ pot c.Z x + (-(c.wave P x)⁻¹ * l + - -(c.wave P x ^ 2)⁻¹ * g ⬝ᵥ g - -(c.wave P x)⁻¹ * (-(c.wave P x)⁻¹ * g ⬝ᵥ g)) / 2
    linear_combination this
  refine ⟨_, (din.smul (hx.jet_log.gr.comp θ θs.contDiffAt dθ)).add
    (dout.smul (hx.jet_log.gr.comp (fun τ => 1 - θ τ) (contDiff_const.sub θs).contDiffAt (dθ.const_sub 1))), ?_⟩
  --> ⊢ E ≤ pot c.Z x + (θ (logR x) * li + -(c.wave P x)⁻¹ • grad (c.wave P) x ⬝ᵥ (-2 * k * t * (1 - t ^ 2) * radius x) • gradLog x + ((1 - θ (logR x)) * lo + outer α h x ⬝ᵥ -(-2 * k * t * (1 - t ^ 2) * radius x) • gradLog x) - …) / 2
  generalize (-(c.wave P x)⁻¹) • grad (c.wave P) x = u at hin ⊢
  --> u : Vec c.D;  hin : E + leak ≤ pot c.Z x + (li - u ⬝ᵥ u) / 2
  --> ⊢ E ≤ pot c.Z x + (θ (logR x) * li + u ⬝ᵥ … + … - (θ (logR x) • u + (1 - θ (logR x)) • outer α h x) ⬝ᵥ (θ (logR x) • u + (1 - θ (logR x)) • outer α h x)) / 2
  generalize outer α h x = v at tail ⊢
  --> v : Vec c.D;  tail : -leak ≤ (1 - t ^ 2) * (pot c.Z x + (lo - v ⬝ᵥ v) / 2 - k ^ 2 / 2 - (E + leak))
  --> ⊢ E ≤ pot c.Z x + (… + ((1 - θ (logR x)) * lo + v ⬝ᵥ …) - (θ (logR x) • u + (1 - θ (logR x)) • v) ⬝ᵥ (θ (logR x) • u + (1 - θ (logR x)) • v)) / 2
  have square := mul_nonneg (sub_nonneg.2 t1) (dot_lin t (-k * radius x) (u - v) (gradLog x) ▸ dot_nonneg _)
  --> square : 0 ≤ (1 - t ^ 2) * (t ^ 2 * (u - v) ⬝ᵥ (u - v) + 2 * t * (-k * radius x) * (u - v) ⬝ᵥ gradLog x + (-k * radius x) ^ 2 * gradLog x ⬝ᵥ gradLog x)
  rw [hx.log_dot, show (-k * radius x) ^ 2 * (1 / radius x ^ 2) = k ^ 2 by field_simp] at square
  --> square : 0 ≤ (1 - t ^ 2) * (t ^ 2 * (u - v) ⬝ᵥ (u - v) + 2 * t * (-k * radius x) * (u - v) ⬝ᵥ gradLog x + k ^ 2)
  simp only [et, add_dotProduct, dotProduct_add, sub_dotProduct, dotProduct_sub, smul_dotProduct, dotProduct_smul, smul_eq_mul, dotProduct_comm v u] at square ⊢
  --> square : 0 ≤ (1 - t ^ 2) * (t ^ 2 * (u ⬝ᵥ u - u ⬝ᵥ v - (u ⬝ᵥ v - v ⬝ᵥ v)) + 2 * t * (-k * radius x) * (u ⬝ᵥ gradLog x - v ⬝ᵥ gradLog x) + k ^ 2)
  --> ⊢ E ≤ pot c.Z x + (t ^ 2 * li + -2 * k * t * (1 - t ^ 2) * radius x * u ⬝ᵥ gradLog x + ((1 - t ^ 2) * lo + … * v ⬝ᵥ gradLog x) - (t ^ 2 * (t ^ 2 * u ⬝ᵥ u + (1 - t ^ 2) * u ⬝ᵥ v) + (1 - t ^ 2) * (t ^ 2 * u ⬝ᵥ v + (1 - t ^ 2) * v ⬝ᵥ v))) / 2
  linarith [mul_le_mul_of_nonneg_left hin (sq_nonneg t)]

lemma exists_right_angle {D : ℕ} (hD : 3 ≤ D) (τ : ℝ) : ∃ x : Conf D, Good x ∧ logR x = τ ∧ angA x = 0 ∧ angB x = 0 := by
  have r0 : 0 < hh * exp τ := mul_pos hh_pos (exp_pos _)
  obtain ⟨x, e0, e1, w⟩ : ∃ x : Conf D, rr 0 x = hh * exp τ ∧ rr 1 x = hh * exp τ ∧ inner ℝ (x 0) (x 1) = 0 := by
    generalize hh * exp τ = r at r0
    --> r : ℝ;  r0 : 0 < r  ⊢ ∃ x, rr 0 x = r ∧ rr 1 x = r ∧ inner ℝ (x 0) (x 1) = 0
    exact ⟨![EuclideanSpace.single ⟨0, by omega⟩ r, EuclideanSpace.single ⟨1, by omega⟩ r],
      by simp [rr_zero, r0.le], by simp [rr_one, r0.le], by simp [EuclideanSpace.inner_single_right]⟩
  have e2 : rr 2 x = hh * exp τ := (sq_eq_sq₀ (a := rr 2 x) (norm_nonneg _) r0.le).1 (by rw [rr_two, e0, e1, w]; /-> ⊢ ((hh * rexp τ) ^ 2 + (hh * rexp τ) ^ 2) / 2 + 0 = (hh * rexp τ) ^ 2 -/ ring)
  have e3 : rr 3 x = hh * exp τ := (sq_eq_sq₀ (a := rr 3 x) (norm_nonneg _) r0.le).1 (by rw [rr_three, e0, e1, w]; /-> ⊢ ((hh * rexp τ) ^ 2 + (hh * rexp τ) ^ 2) / 2 - 0 = (hh * rexp τ) ^ 2 -/ ring)
  have e (j) : rr j x = hh * exp τ := by fin_cases j <;> assumption
  have a (i j) : ang i j x = π / 4 := by rw [ang, e, e, mul_inv_cancel₀ r0.ne', arctan_one]
  refine ⟨x, fun j => e j ▸ r0, ?_, by rw [angA, a, a]; ring, by rw [angB, a, a]; /-> ⊢ π / 4 + (-1 * (π / 4) + 0) = 0 -/ ring⟩
  --> ⊢ logR x = τ
  rw [logR, e, e, show hh * exp τ * (hh * exp τ) + hh * exp τ * (hh * exp τ) = exp τ ^ 2 by linear_combination 2 * exp τ ^ 2 * hh_sq]
  --> ⊢ 1 / 2 * log (rexp τ ^ 2) = τ
  simp

theorem Par.upper_bound (hD : 3 ≤ c.D) (hm : 0 < c.m) (hL : 0 < c.L) {E E' : ℝ} (hE : E' < E) (hP : Sep P)
    (sub : ∀ z x y, |z| ≤ 1 → |x| ≤ 1 → |y| ≤ 1 → c.Op E' P z x y < 0)
    (edge : ∀ x y, |x| ≤ 1 → |y| ≤ 1 → P 1 x y < 0 ∧ P (-1) x y < 0) {z0 : ℝ} (hz0 : |z0| ≤ 1) (p0 : 0 < P z0 0 0) : ¬Above c.D c.Z E := by
  classical
  let φ : Conf c.D → ℝ := fun x => if Good x ∧ radius x ≤ c.L then c.wave P x else 0
  let ofZ : ℝ → ℝ := fun z => log c.L + c.m * log ((1 + z) / 2)
  have m0 : (0 : ℝ) < c.m := by positivity
  have inv (τ) : ofZ (c.toZ τ) = τ := by simp [ofZ, toZ]; field_simp; /-> ⊢ log c.L + (τ - log c.L) = τ -/ ring
  have inside {z x y : ℝ} (hz : |z| ≤ 1) (hx : |x| ≤ 1) (hy : |y| ≤ 1) (h : 0 ≤ P z x y) : 0 < (1 + z) / 2 := by
    have := (abs_le.1 hz).1.lt_of_ne (by rintro rfl; /-> hz : |(-1)| ≤ 1;  h : 0 ≤ P (-1) x y  ⊢ False -/ exact h.not_gt (edge x y hx hy).2)
    --> this : -1 < z
    linarith
  obtain ⟨M, hM⟩ := (cube_compact.inter_right (isClosed_le (continuous_const (y := 0)) hP.cont)).exists_bound_of_continuousOn
    (f := fun q => c.weight (ofZ q.1) * P q.1 q.2.1 q.2.2) fun q hq => by
      --> q : ℝ × ℝ × ℝ;  hq : q ∈ cube ∩ {b | 0 ≤ P b.1 b.2.1 b.2.2}
      --> ⊢ ContinuousWithinAt (fun q => c.weight (ofZ q.1) * P q.1 q.2.1 q.2.2) (cube ∩ {b | 0 ≤ P b.1 b.2.1 b.2.2}) q
      have := (inside hq.1.1 hq.1.2.1 hq.1.2.2 hq.2).ne'
      --> this : (1 + q.1) / 2 ≠ 0
      refine (ContinuousAt.mul ?_ hP.cont.continuousAt).continuousWithinAt
      --> ⊢ ContinuousAt (fun q => c.weight (ofZ q.1)) q
      simp only [weight, ofZ]; /-> ⊢ ContinuousAt (fun q => rexp (c.κ * rexp (log c.L + ↑c.m * log ((1 + q.1) / 2)) - c.p * (log c.L + ↑c.m * log ((1 + q.1) / 2)))) q -/ fun_prop (disch := assumption)
  --> M : ℝ;  hM : ∀ x ∈ cube ∩ {b | 0 ≤ P b.1 b.2.1 b.2.2}, ‖c.weight (ofZ x.1) * P x.1 x.2.1 x.2.2‖ ≤ M
  obtain ⟨x0, g0, l0, a0, b0⟩ := exists_right_angle hD (ofZ z0)
  --> x0 : Conf c.D;  g0 : Good x0;  l0 : logR x0 = ofZ z0;  a0 : angA x0 = 0;  b0 : angB x0 = 0
  refine trial_function hD hE φ ?_ (isCompact_closedBall 0 c.L) (M := max M 0) (fun x hx => ?_) (fun x => ?_) (fun x hx => ?_) x0 g0 ?_
  --> ⊢ Measurable φ
  · have l : Measurable (logR (D := c.D)) := by unfold logR; /-> ⊢ Measurable fun x => 1 / 2 * log (rr 0 x * rr 0 x + rr 1 x * rr 1 x) -/ fun_prop
    have t : Measurable toX := by unfold toX; simp only [tan_eq_sin_div_cos]; /-> ⊢ Measurable fun a => sin (a / 4) / cos (a / 4) / t0 -/ fun_prop
    have q : Measurable fun x : Conf c.D => (c.toZ (logR x), toX (angA x), toX (angB x)) := by unfold toZ angA angB ang; /-> ⊢ Measurable fun x => (2 * rexp ((logR x - log c.L) / ↑c.m) - 1, toX (arctan (rr 3 x * (rr 2 x)⁻¹) + (1 * arctan (rr 1 x * (rr 0 x)⁻¹) + -(π / 2))), toX (arctan (rr 3 x * (rr 2 x)⁻¹) + (-1 * arctan (rr 1 x * (rr 0 x)⁻¹) + 0))) -/ fun_prop
    exact Measurable.ite (isOpen_good.measurableSet.inter (measurableSet_le l.exp measurable_const))
      (Measurable.mul (f := fun x => c.weight (logR x)) (by unfold weight; fun_prop) (hP.cont.measurable.comp q)) measurable_const
  --> x : Conf c.D;  hx : x ∉ Metric.closedBall 0 c.L  ⊢ φ x ≤ 0
  · refine (if_neg fun h => hx ?_).le
    --> h : Good x ∧ radius x ≤ c.L  ⊢ x ∈ Metric.closedBall 0 c.L
    have e := h.1.sq01; have := radius_pos x
    --> e : radius x ^ 2 = rr 0 x ^ 2 + rr 1 x ^ 2;  this : 0 < radius x
    rw [rr_zero, rr_one] at e
    --> e : radius x ^ 2 = ‖x 0‖ ^ 2 + ‖x 1‖ ^ 2
    rw [mem_closedBall_zero_iff, pi_norm_le_iff_of_nonneg hL.le, Fin.forall_fin_two]
    --> ⊢ ‖x 0‖ ≤ c.L ∧ ‖x 1‖ ≤ c.L
    constructor <;> refine le_trans ?_ h.2 <;> nlinarith [sq_nonneg ‖x 0‖, sq_nonneg ‖x 1‖]
  --> x : Conf c.D  ⊢ φ x ≤ max M 0
  · simp only [φ]
    --> ⊢ (if Good x ∧ radius x ≤ c.L then c.wave P x else 0) ≤ max M 0
    split_ifs with h
    swap; /-> h : ¬(Good x ∧ radius x ≤ c.L)  ⊢ 0 ≤ max M 0 -/ simp
    --> h : Good x ∧ radius x ≤ c.L  ⊢ c.wave P x ≤ max M 0
    obtain ⟨-, -, la, lb, -⟩ := c.hamiltonian hm hL E' h.1
    --> la : |toX (angA x)| ≤ 1;  lb : |toX (angB x)| ≤ 1
    rcases le_total 0 (P (c.toZ (logR x)) (toX (angA x)) (toX (angB x))) with s | s
    --> s : 0 ≤ P (c.toZ (logR x)) (toX (angA x)) (toX (angB x))
    · have := hM (c.toZ (logR x), toX (angA x), toX (angB x)) ⟨⟨c.toZ_le hL h.2, la, lb⟩, s⟩
      --> this : ‖c.weight (ofZ (c.toZ (logR x), toX (angA x), toX (angB x)).1) * P (c.toZ (logR x), toX (angA x), toX (angB x)).1 (c.toZ (logR x), toX (angA x), toX (angB x)).2.1 (c.toZ (logR x), toX (angA x), toX (angB x)).2.2‖ ≤ M
      simp only [inv] at this
      --> this : ‖c.weight (logR x) * P (c.toZ (logR x)) (toX (angA x)) (toX (angB x))‖ ≤ M
      exact le_max_of_le_left ((le_norm_self _).trans this)
    --> s : P (c.toZ (logR x)) (toX (angA x)) (toX (angB x)) ≤ 0
    · exact le_max_of_le_right (mul_nonpos_of_nonneg_of_nonpos (exp_pos _).le s)
  --> x : Conf c.D;  hx : Good x
  --> ⊢ (∀ᶠ (y : Conf c.D) in 𝓝 x, φ y ≤ 0) ∨ ∃ g l, Jet φ x g l ∧ (pot c.Z x - E') * φ x ≤ l / 2
  · obtain ⟨w, w0, la, lb, H⟩ := c.hamiltonian hm hL E' hx
    --> w : ℝ;  w0 : 0 < w;  la : |toX (angA x)| ≤ 1;  lb : |toX (angB x)| ≤ 1
    --> H : ∀ (P : ℝ → ℝ → ℝ → ℝ), Sep P → ∃ g l, Jet (c.wave P) x g l ∧ (pot c.Z x - E') * c.wave P x - l / 2 = w * c.Op E' P (c.toZ (logR x)) (toX (angA x)) (toX (angB x))
    obtain ⟨g, l, jet, e⟩ := H P hP
    --> g : Vec c.D;  l : ℝ;  jet : Jet (c.wave P) x g l
    --> e : (pot c.Z x - E') * c.wave P x - l / 2 = w * c.Op E' P (c.toZ (logR x)) (toX (angA x)) (toX (angB x))
    have cR : ContinuousAt radius x := hx.jet_log.1.continuousAt.rexp
    rcases lt_trichotomy (radius x) c.L with h | h | h
    --> h : radius x < c.L
    · have eq : φ =ᶠ[𝓝 x] c.wave P := by
        filter_upwards [cR.eventually (eventually_le_nhds h), isOpen_good.mem_nhds hx] with y a b using if_pos ⟨b, a⟩
      refine .inr ⟨g, l, ⟨jet.1.congr_of_eventuallyEq eq, (jet.gr.congr eq).2, (jet.dv.congr ?_).2⟩, ?_⟩
      --> ⊢ grad φ =ᶠ[𝓝 x] grad (c.wave P)
      · filter_upwards [jet.near, eq.eventually_nhds] with y a b using (a.congr b).2
      --> ⊢ (pot c.Z x - E') * φ x ≤ l / 2
      · rw [eq.self_of_nhds]; /-> ⊢ (pot c.Z x - E') * c.wave P x ≤ l / 2 -/ linarith [mul_neg_of_pos_of_neg w0 (sub _ _ _ (c.toZ_le hL h.le) la lb)]
    --> h : radius x = c.L
    · have z : c.toZ (logR x) = 1 := by norm_num [toZ, ← h, radius]
      have neg : c.wave P x < 0 := mul_neg_of_pos_of_neg (exp_pos _) (z ▸ (edge _ _ la lb).1)
      refine .inl ((jet.1.continuousAt.eventually (eventually_le_nhds neg)).mono fun y hy => ?_)
      --> y : Conf c.D;  hy : c.wave P y ≤ 0  ⊢ φ y ≤ 0
      simp only [φ]; /-> ⊢ (if Good y ∧ radius y ≤ c.L then c.wave P y else 0) ≤ 0 -/ split_ifs <;> simp [hy]
    --> h : c.L < radius x
    · exact .inl ((cR.eventually (eventually_gt_nhds h)).mono fun y hy => (if_neg fun h => hy.not_ge h.2).le)
  --> ⊢ 0 < φ x0
  · have z := inside hz0 (by simp) (by simp) p0.le
    --> z : 0 < (1 + z0) / 2
    have r : radius x0 ≤ c.L := by
      rw [radius, l0, ← le_log_iff_exp_le hL]
      --> ⊢ ofZ z0 ≤ log c.L
      exact add_le_of_nonpos_right (mul_nonpos_of_nonneg_of_nonpos m0.le (log_nonpos z.le (by linarith [abs_le.1 hz0])))
    have e : c.toZ (ofZ z0) = z0 := by
      simp only [toZ, ofZ]
      --> ⊢ 2 * rexp ((log c.L + ↑c.m * log ((1 + z0) / 2) - log c.L) / ↑c.m) - 1 = z0
      rw [add_sub_cancel_left, mul_div_cancel_left₀ _ m0.ne', exp_log z]; /-> ⊢ 2 * ((1 + z0) / 2) - 1 = z0 -/ ring
    rw [show φ x0 = _ from if_pos ⟨g0, r⟩, wave, l0, a0, b0, e, show toX 0 = 0 by simp [toX]]
    --> ⊢ 0 < c.weight (ofZ z0) * P z0 0 0
    exact mul_pos (exp_pos _) p0

end Helium
end

/-! ## Chebyshev series -/
noncomputable section
namespace Helium
open Finset
open scoped ContDiff

def TT (k : ℤ) (x : ℝ) : ℝ := (Polynomial.Chebyshev.T ℝ k).eval x
def ww (k : ℕ) : ℝ := if k = 0 then 1 else 2
def ev (n : ℕ) (c : ℕ → ℝ) (x : ℝ) : ℝ := ∑ k ∈ range n, ww k * TT k x * c k
def ev2 (n : ℕ) (c : ℕ → ℕ → ℝ) (x y : ℝ) : ℝ := ev n (fun j => ev n (fun i => c i j) x) y
def Sup (n : ℕ) (c : ℕ → ℝ) : Prop := ∀ k, n ≤ k → c k = 0
def der (n : ℕ) (c : ℕ → ℝ) (k : ℕ) : ℝ := ∑ l ∈ range ((n - k) / 2), ((2 * (k + 2 * l + 1) : ℕ) : ℝ) * c (k + 2 * l + 1)
def conv (b : ℕ) (e c : ℕ → ℝ) (k : ℕ) : ℝ := ∑ q ∈ range b, e q * (c (k + q) + c (k - q + (q - k)))
/-- `conv b e` multiplies by `f`. -/
def Times (b : ℕ) (e : ℕ → ℝ) (f : ℝ → ℝ) : Prop := ∀ x, f x = 2 * ∑ q ∈ range b, e q * TT q x
/-- `c` has the coefficients of `f`. -/
structure Rep (n : ℕ) (c : ℕ → ℝ) (f : ℝ → ℝ) : Prop where
  sup : Sup n c
  eq : ∀ x, ev n c x = f x

variable {n n' b : ℕ} {c c' e : ℕ → ℝ} {f g : ℝ → ℝ} {x y : ℝ}
@[simp] lemma TT_zero : TT 0 x = 1 := by simp [TT]
@[simp] lemma TT_one : TT 1 x = x := by simp [TT]
lemma TT_mul (a b : ℤ) : 2 * TT a x * TT b x = TT (a + b) x + TT (a - b) x := by
  simpa [TT] using congrArg (Polynomial.eval x) (Polynomial.Chebyshev.T_mul_T ℝ a b)
lemma TT_le (h : |x| ≤ 1) (k) : |TT k x| ≤ 1 := Polynomial.Chebyshev.abs_eval_T_real_le_one k h
@[fun_prop] lemma TT_smooth (k) : ContDiff ℝ ∞ (TT k) := (Polynomial.Chebyshev.T ℝ k).contDiff_aeval (𝕜 := ℝ) ∞
lemma ww_pos (k) : 0 < ww k := by unfold ww; /-> ⊢ 0 < if k = 0 then 1 else 2 -/ split_ifs <;> norm_num

lemma ev_congr (h : ∀ k < n, c k = c' k) : ev n c x = ev n c' x := sum_congr rfl fun k hk => by rw [h k (mem_range.1 hk)]
lemma ev_add : ev n (fun k => c k + c' k) x = ev n c x + ev n c' x := by simp only [ev, mul_add, sum_add_distrib]
lemma ev_sub : ev n (fun k => c k - c' k) x = ev n c x - ev n c' x := by simp only [ev, mul_sub, sum_sub_distrib]
lemma ev_mul (a : ℝ) : ev n (fun k => a * c k) x = a * ev n c x := by simp only [ev, mul_sum, mul_left_comm a]
lemma ev_sum (c : ℕ → ℕ → ℝ) : ev n (fun k => ∑ r ∈ range b, c r k) x = ∑ r ∈ range b, ev n (c r) x := by
  simp only [ev, mul_sum]; /-> ⊢ ∑ x_1 ∈ range n, ∑ i ∈ range b, ww x_1 * TT (↑x_1) x * c i x_1 = ∑ r ∈ range b, ∑ k ∈ range n, ww k * TT (↑k) x * c r k -/ exact sum_comm
lemma ev_comm (c : ℕ → ℕ → ℝ) : ev n' (fun j => ev n (fun i => c i j) x) y = ev n (fun i => ev n' (fun j => c i j) y) x := by
  simp only [ev.eq_1 n, ev_sum, ev_mul]
lemma ev_const (h : 0 < n) (a : ℝ) : ev n (fun k => if k = 0 then a else 0) x = a := by simp [ev, h, ww]
lemma ev_zero : ev n (fun _ => 0) x = 0 := by simp [ev]
lemma ev_cos (θ : ℝ) : ev n c (Real.cos θ) = ∑ k ∈ range n, ww k * Real.cos (k * θ) * c k := by simp [ev, TT]
lemma ev_le (hx : |x| ≤ 1) (h : ∀ k, |c k| ≤ c' k) : |ev n c x| ≤ ∑ k ∈ range n, ww k * c' k := by
  refine (abs_sum_le_sum_abs _ _).trans (sum_le_sum fun k _ => ?_)
  --> k : ℕ;  x✝ : k ∈ range n  ⊢ |ww k * TT (↑k) x * c k| ≤ ww k * c' k
  rw [abs_mul, abs_mul, abs_of_pos (ww_pos k)]
  --> ⊢ ww k * |TT (↑k) x| * |c k| ≤ ww k * c' k
  exact mul_le_mul (mul_le_of_le_one_right (ww_pos k).le (TT_le hx k)) (h k) (abs_nonneg _) (ww_pos k).le
lemma ev2_le (hx : |x| ≤ 1) (hy : |y| ≤ 1) (c : ℕ → ℕ → ℝ) : |ev2 n c x y| ≤ ∑ j ∈ range n, ww j * ∑ i ∈ range n, ww i * |c i j| :=
  ev_le hy fun _ => ev_le hx fun _ => le_rfl

lemma Sup.ev (h : Sup n c) (hn : n ≤ n') : ev n' c x = ev n c x :=
  (sum_subset (range_mono hn) fun k _ hk => by simp [h k (by simpa using hk)]).symm
lemma Sup.rep (h : Sup n c) : Rep n c (Helium.ev n c) := ⟨h, fun _ => rfl⟩
lemma Rep.mono (h : Rep n c f) (hn : n ≤ n') : Rep n' c f := ⟨fun k hk => h.1 k (hn.trans hk), fun x => (h.1.ev hn).trans (h.2 x)⟩
lemma Rep.congr (h : Rep n c f) (hc : ∀ k, c' k = c k) (hf : ∀ x, g x = f x) : Rep n c' g := by rwa [funext hc, funext hf]
lemma Rep.add (h : Rep n c f) (h' : Rep n c' g) : Rep n (fun k => c k + c' k) fun x => f x + g x :=
  ⟨fun k hk => by simp [h.1 k hk, h'.1 k hk], fun x => by rw [ev_add, h.2, h'.2]⟩
lemma Rep.mul (h : Rep n c f) (a : ℝ) : Rep n (fun k => a * c k) fun x => a * f x :=
  ⟨fun k hk => by simp [h.1 k hk], fun x => by rw [ev_mul, h.2]⟩

lemma Sup.hasSum (h : Sup n c) (x) : HasSum (fun k : ℤ => TT k x * c k.natAbs) (Helium.ev n c x) := by
  have a : HasSum (fun k : ℕ => TT k x * c k) (∑ k ∈ range (n + 1), TT k x * c k) :=
    hasSum_sum_of_ne_finset_zero fun k hk => by simp [h k (by simp at hk; /-> k : ℕ;  hk : n < k  ⊢ n ≤ k -/ omega)]
  have := HasSum.of_nat_of_neg (f := fun k : ℤ => TT k x * c k.natAbs) a (g' := ∑ k ∈ range (n + 1), TT k x * c k) (by simpa [TT] using a)
  --> this : HasSum (fun k => TT k x * c k.natAbs) (∑ k ∈ range (n + 1), TT (↑k) x * c k + ∑ k ∈ range (n + 1), TT (↑k) x * c k - TT 0 x * c (Int.natAbs 0))
  rw [← h.ev n.le_succ]
  --> ⊢ HasSum (fun k => TT k x * c k.natAbs) (Helium.ev n.succ c x)
  refine (congrArg (HasSum _ ·) ?_).mpr this
  --> ⊢ Helium.ev n.succ c x = ∑ k ∈ range (n + 1), TT (↑k) x * c k + ∑ k ∈ range (n + 1), TT (↑k) x * c k - TT 0 x * c (Int.natAbs 0)
  simp [Helium.ev, sum_range_succ', ww, mul_assoc, ← mul_sum]; /-> ⊢ 2 * ∑ i ∈ range n, TT (↑i + 1) x * c (i + 1) + c 0 = ∑ x_1 ∈ range n, TT (↑x_1 + 1) x * c (x_1 + 1) + c 0 + (∑ x_1 ∈ range n, TT (↑x_1 + 1) x * c (x_1 + 1) + c 0) - c 0 -/ ring

lemma Sup.shift (h : Sup n c) (q : ℕ) : Rep (n + q) (fun k => c (k + q) + c (k - q + (q - k))) fun x => 2 * TT q x * Helium.ev n c x := by
  have s : Sup (n + q) fun k => c (k + q) + c (k - q + (q - k)) := fun k hk => by
    --> k : ℕ;  hk : n + q ≤ k  ⊢ (fun k => c (k + q) + c (k - q + (q - k))) k = 0
    beta_reduce; /-> ⊢ c (k + q) + c (k - q + (q - k)) = 0 -/ rw [h _ (by omega), h _ (by omega), add_zero]
  refine ⟨s, fun x => (s.hasSum x).unique ?_⟩
  --> x : ℝ
  --> ⊢ HasSum (fun k => TT k x * (c (k.natAbs + q) + c (k.natAbs - q + (q - k.natAbs)))) (2 * TT (↑q) x * Helium.ev n c x)
  have fin (u : ℤ → ℝ) : Summable fun k => u k * c k.natAbs :=
    summable_of_ne_finset_zero (s := Icc (-n : ℤ) n) fun k hk => by rw [h _ (by rw [mem_Icc] at hk; omega), mul_zero]
  obtain ⟨a, ha⟩ := fin fun k => TT (k + q) x
  --> a : ℝ;  ha : HasSum (fun k => TT (k + ↑q) x * c k.natAbs) a
  obtain ⟨b, hb⟩ := fin fun k => TT (k - q) x
  --> b : ℝ;  hb : HasSum (fun k => TT (k - ↑q) x * c k.natAbs) b
  rw [((h.hasSum x).mul_left (2 * TT q x)).unique ((ha.add hb).congr_fun fun k => by rw [← add_mul, ← TT_mul]; /-> k : ℤ  ⊢ 2 * TT (↑q) x * (TT k x * c k.natAbs) = 2 * TT k x * TT (↑q) x * c k.natAbs -/ ring)]
  --> ⊢ HasSum (fun k => TT k x * (c (k.natAbs + q) + c (k.natAbs - q + (q - k.natAbs)))) (a + b)
  refine (((Equiv.subRight (q : ℤ)).hasSum_iff.2 ha).add ((Equiv.addRight (q : ℤ)).hasSum_iff.2 hb)).congr_fun fun k => ?_
  --> k : ℤ
  --> ⊢ … = ((fun k => TT (k + ↑q) x * c k.natAbs) ∘ ⇑(Equiv.subRight ↑q)) k + ((fun k => TT (k - ↑q) x * c k.natAbs) ∘ ⇑(Equiv.addRight ↑q)) k
  simp only [Function.comp, Equiv.subRight_apply, Equiv.coe_addRight, sub_add_cancel, add_sub_cancel_right, ← mul_add]
  --> ⊢ … = TT k x * (c (k - ↑q).natAbs + c (k + ↑q).natAbs)
  rcases le_total 0 k with hk | hk
  --> hk : 0 ≤ k
  · rw [add_comm]; /-> ⊢ TT k x * (c (k.natAbs - q + (q - k.natAbs)) + c (k.natAbs + q)) = … -/ congr 3 <;> omega
  --> hk : k ≤ 0
  · congr 3 <;> omega

lemma Rep.conv (h : Rep n c f) (t : Times b e g) (hn : n + b ≤ n' + 1) : Rep n' (conv b e c) fun x => g x * f x := by
  have s (q) (hq : q ∈ range b) := (h.1.shift q).mono (n' := n') (by rw [mem_range] at hq; /-> q : ℕ;  hq : q < b  ⊢ n + q ≤ n' -/ omega)
  --> s : ∀ q ∈ range b, Rep n' (fun k => c (k + q) + c (k - q + (q - k))) fun x => 2 * TT (↑q) x * ev n c x
  refine ⟨fun k hk => sum_eq_zero fun q hq => mul_eq_zero_of_right _ ((s q hq).1 k hk), fun x => ?_⟩
  --> x : ℝ  ⊢ ev n' (Helium.conv b e c) x = g x * f x
  unfold Helium.conv
  --> ⊢ ev n' (fun k => ∑ q ∈ range b, e q * (c (k + q) + c (k - q + (q - k)))) x = g x * f x
  rw [ev_sum, t x, mul_sum, sum_mul]
  --> ⊢ ∑ r ∈ range b, ev n' (fun k => e r * (c (k + r) + c (k - r + (r - k)))) x = ∑ i ∈ range b, 2 * (e i * TT (↑i) x) * f x
  exact sum_congr rfl fun q hq => by rw [ev_mul, (s q hq).2, h.2]; /-> q : ℕ;  hq : q ∈ range b  ⊢ e q * (2 * TT (↑q) x * f x) = 2 * (e q * TT (↑q) x) * f x -/ ring

lemma Times.le (t : Times b e g) (hx : |x| ≤ 1) : |g x| ≤ 2 * ∑ q ∈ range b, |e q| := by
  rw [t x, abs_mul, abs_two]; gcongr
  --> ⊢ |∑ q ∈ range b, e q * TT (↑q) x| ≤ ∑ q ∈ range b, |e q|
  exact (abs_sum_le_sum_abs _ _).trans (sum_le_sum fun q _ => by rw [abs_mul]; /-> q : ℕ;  x✝ : q ∈ range b  ⊢ |e q| * |TT (↑q) x| ≤ |e q| -/ exact mul_le_of_le_one_right (abs_nonneg _) (TT_le hx _))

lemma Rep.timesX (h : Rep n c f) : Rep (n + 1) (fun k => (c (k + 1) + c (k - 1 + (1 - k))) / 2) fun x => x * f x :=
  ((h.1.shift 1).mul (1 / 2)).congr (fun k => by ring) fun x => by simp [h.2]; /-> ⊢ x * f x = 2⁻¹ * (2 * x * f x) -/ ring

lemma second_kind (x : ℝ) (n : ℕ) : ev n (fun k => if (n - k) % 2 = 1 then 1 else 0) x = (Polynomial.Chebyshev.U ℝ (n - 1)).eval x := by
  induction n using Nat.twoStepInduction with
  --> ⊢ ev 0 (fun k => if (0 - k) % 2 = 1 then 1 else 0) x = Polynomial.eval x (Polynomial.Chebyshev.U ℝ (↑0 - 1))
  | zero => simp [ev]
  --> ⊢ ev 1 (fun k => if (1 - k) % 2 = 1 then 1 else 0) x = Polynomial.eval x (Polynomial.Chebyshev.U ℝ (↑1 - 1))
  | one => simp [ev, ww]
  | more n ih _ =>
    --> ih : ev n (fun k => if (n - k) % 2 = 1 then 1 else 0) x = Polynomial.eval x (Polynomial.Chebyshev.U ℝ (↑n - 1))
    --> a✝ : ev (n + 1) (fun k => if (n + 1 - k) % 2 = 1 then 1 else 0) x = Polynomial.eval x (Polynomial.Chebyshev.U ℝ (↑(n + 1) - 1))
    --> ⊢ ev (n + 2) (fun k => if (n + 2 - k) % 2 = 1 then 1 else 0) x = Polynomial.eval x (Polynomial.Chebyshev.U ℝ (↑(n + 2) - 1))
    rw [show ((n + 2 : ℕ) : ℤ) - 1 = n - 1 + 2 by omega, Polynomial.Chebyshev.U_eq_two_mul_T_add_U, Polynomial.eval_add, ← ih,
      ev_congr (n := n) (c' := fun k => if (n + 2 - k) % 2 = 1 then 1 else 0) fun k hk => if_congr (by omega) rfl rfl,
      show (n : ℤ) - 1 + 2 = n + 1 by omega, ev, sum_range_succ, sum_range_succ, ← ev]
    --> ⊢ ((ev n (fun x => if (n + 2 - x) % 2 = 1 then 1 else 0) x + ww n * TT (↑n) x * if (n + 2 - n) % 2 = 1 then 1 else 0) + ww (n + 1) * TT (↑(n + 1)) x * if (n + 2 - (n + 1)) % 2 = 1 then 1 else 0) = Polynomial.eval x (2 * Polynomial.Chebyshev.T ℝ (↑n + 1)) + ev n … x
    simp [ww, TT]; /-> ⊢ … + 2 * Polynomial.eval x (Polynomial.Chebyshev.T ℝ (↑n + 1)) = 2 * Polynomial.eval x (Polynomial.Chebyshev.T ℝ (↑n + 1)) + ev n (fun x => if (n + 2 - x) % 2 = 1 then 1 else 0) x -/ ring

lemma ev_deriv (n : ℕ) (c : ℕ → ℝ) (x) : HasDerivAt (ev n c) (ev n (der n c) x) x := by
  induction n with
  --> ⊢ HasDerivAt (ev 0 c) (ev 0 (der 0 c) x) x
  | zero => exact hasDerivAt_const x (0 : ℝ)
  | succ n ih =>
    --> ih : HasDerivAt (ev n c) (ev n (der n c) x) x
    --> ⊢ HasDerivAt (ev (n + 1) c) (ev (n + 1) (der (n + 1) c) x) x
    rw [show ev (n + 1) c = fun x => ev n c x + ww n * TT n x * c n from funext fun x => sum_range_succ _ _]
    --> ⊢ HasDerivAt (fun x => ev n c x + ww n * TT (↑n) x * c n) (ev (n + 1) (der (n + 1) c) x) x
    refine (ih.fun_add ((((Polynomial.Chebyshev.T ℝ n).hasDerivAt x).const_mul (ww n)).mul_const (c n))).congr_deriv ?_
    --> ⊢ ev n (der n c) x + ww n * Polynomial.eval x (Polynomial.derivative (Polynomial.Chebyshev.T ℝ ↑n)) * c n = ev (n + 1) (der (n + 1) c) x
    rw [Sup.ev (n := n) (n' := n + 1) (fun k hk => by simp [der, show (n + 1 - k) / 2 = 0 by omega]) n.le_succ,
      ev_congr (c := der (n + 1) c) (c' := fun k => der n c k + 2 * n * c n * if (n - k) % 2 = 1 then 1 else 0), ev_add, ev_mul, second_kind]
    --> ⊢ … = ev n (der n c) x + 2 * ↑n * c n * Polynomial.eval x (Polynomial.Chebyshev.U ℝ (↑n - 1))
    · rw [Polynomial.Chebyshev.T_derivative_eq_U]
      --> ⊢ ev n (der n c) x + ww n * Polynomial.eval x (↑↑n * Polynomial.Chebyshev.U ℝ (↑n - 1)) * c n = …
      by_cases h : n = 0
      --> h : n = 0
      · simp [h]
      --> h : ¬n = 0
      · simp [ww, h]; /-> ⊢ 2 * (↑n * …) * c n = 2 * ↑n * c n * Polynomial.eval x (Polynomial.Chebyshev.U ℝ (↑n - 1)) -/ ring
    --> ⊢ ∀ k < n, der (n + 1) c k = der n c k + 2 * ↑n * c n * if (n - k) % 2 = 1 then 1 else 0
    intro k hk
    --> k : ℕ;  hk : k < n
    unfold der
    --> ⊢ ∑ l ∈ range ((n + 1 - k) / 2), ↑(2 * (k + 2 * l + 1)) * c (k + 2 * l + 1) = ∑ l ∈ range ((n - k) / 2), ↑(2 * (k + 2 * l + 1)) * c (k + 2 * l + 1) + …
    split_ifs with h
    --> h : (n - k) % 2 = 1  ⊢ … = … + 2 * ↑n * c n * 1
    · rw [show (n + 1 - k) / 2 = (n - k) / 2 + 1 by omega, sum_range_succ, show k + 2 * ((n - k) / 2) + 1 = n by omega]; /-> ⊢ ∑ x ∈ range ((n - k) / 2), ↑(2 * (k + 2 * x + 1)) * c (k + 2 * x + 1) + ↑(2 * n) * c n = … -/ simp
    --> h : ¬(n - k) % 2 = 1  ⊢ … = … + 2 * ↑n * c n * 0
    · rw [show (n + 1 - k) / 2 = (n - k) / 2 by omega]; /-> ⊢ … = ∑ l ∈ range ((n - k) / 2), ↑(2 * (k + 2 * l + 1)) * c (k + 2 * l + 1) + 2 * ↑n * c n * 0 -/ simp

lemma Rep.der (h : Rep n c f) : Rep n (der n c) (deriv f) :=
  ⟨fun k hk => by simp [Helium.der, Nat.sub_eq_zero_of_le hk], fun x => by rw [← funext h.2, (ev_deriv n c x).deriv]⟩

lemma deriv_ev_ev (c : ℕ → ℕ → ℝ) : deriv (fun x => ev n' (fun j => ev n (c j) x) y) = fun x => ev n' (fun j => ev n (der n (c j)) x) y :=
  funext fun x => (HasDerivAt.fun_sum (u := range n') fun j _ => (ev_deriv n (c j) x).const_mul (ww j * TT j y)).deriv

/-- The second stage of applying a product operator. -/
lemma stage {Y : ℕ → ℕ → ℝ} (t : Times 9 e f) (h : ∀ j, ev (n + 12) (fun i => Y j i) x = c j) :
    ev2 (n + 12) (fun i => conv 9 e fun j => if j < n then Y j i else 0) x y = f y * ev n c y := by
  have s (i) : Sup n fun j => if j < n then Y j i else 0 := fun k hk => if_neg hk.not_gt
  rw [ev2, ev_comm]
  --> ⊢ ev (n + 12) (fun i => ev (n + 12) (fun j => conv 9 e (fun j => if j < n then Y j i else 0) j) y) x = f y * ev n c y
  simp only [fun i => ((s i).rep.conv (n' := n + 12) t (by omega)).2 y, ev_mul]
  --> ⊢ f y * ev (n + 12) (fun k => ev n (fun j => if j < n then Y j k else 0) y) x = f y * ev n c y
  rw [ev_comm]
  --> ⊢ f y * ev n (fun i => ev (n + 12) (fun j => if i < n then Y i j else 0) x) y = f y * ev n c y
  exact congrArg _ (ev_congr fun j hj => by simp only [hj, if_true, h])

open Real in
lemma sum_cos_nodes {P : ℕ} {j : ℤ} (h : |j| < 2 * P) :
    ∑ p ∈ range P, cos (j * (π * (2 * p + 1) / (2 * P))) = if j = 0 then (P : ℝ) else 0 := by
  split_ifs with j0
  --> j0 : j = 0  ⊢ ∑ p ∈ range P, cos (↑j * (π * (2 * ↑p + 1) / (2 * ↑P))) = ↑P
  · simp [j0]
  --> j0 : ¬j = 0  ⊢ ∑ p ∈ range P, cos (↑j * (π * (2 * ↑p + 1) / (2 * ↑P))) = 0
  have P0 : (0 : ℝ) < P := by have := abs_nonneg j; norm_cast; /-> this : 0 ≤ |j|  ⊢ 0 < P -/ omega
  have s : sin (j * π / (2 * P)) ≠ 0 := fun e => by
    --> e : sin (↑j * π / (2 * ↑P)) = 0  ⊢ False
    obtain ⟨k, hk⟩ := sin_eq_zero_iff.1 e
    --> k : ℤ;  hk : ↑k * π = ↑j * π / (2 * ↑P)
    field_simp at hk
    --> hk : ↑k * 2 * ↑P = ↑j
    exact j0 (Int.eq_zero_of_abs_lt_dvd ⟨k, by rify; linarith⟩ h)
  refine (mul_eq_zero.1 ?_).resolve_left (mul_ne_zero two_ne_zero s)
  --> ⊢ 2 * sin (↑j * π / (2 * ↑P)) * ∑ p ∈ range P, cos (↑j * (π * (2 * ↑p + 1) / (2 * ↑P))) = 0
  rw [mul_sum, sum_congr rfl (g := fun p : ℕ => sin (j * π * (p + 1 : ℕ) / P) - sin (j * π * p / P)), sum_range_sub fun p : ℕ => sin (j * π * p / P)]
  --> ⊢ sin (↑j * π * ↑P / ↑P) - sin (↑j * π * ↑0 / ↑P) = 0
  · simp [P0.ne']
  --> ⊢ ∀ x ∈ range P, 2 * sin (↑j * π / (2 * ↑P)) * cos (↑j * (π * (2 * ↑x + 1) / (2 * ↑P))) = sin (↑j * π * ↑(x + 1) / ↑P) - sin (↑j * π * ↑x / ↑P)
  · intro p _; rw [sin_sub_sin]; push_cast; /-> p : ℕ;  a✝ : p ∈ range P  ⊢ 2 * sin (↑j * π / (2 * ↑P)) * cos (↑j * (π * (2 * ↑p + 1) / (2 * ↑P))) = 2 * sin ((↑j * π * (↑p + 1) / ↑P - ↑j * π * ↑p / ↑P) / 2) * cos ((↑j * π * (↑p + 1) / ↑P + ↑j * π * ↑p / ↑P) / 2) -/ congr 2 <;> ring_nf

open Real in
/-- A nonnegative kernel that reproduces each Chebyshev polynomial from its values at the nodes, up to a factor. -/
lemma kernel (h : ℕ → ℝ) (H P : ℕ) (hx : |x| ≤ 1) : ∃ w : ℕ → ℝ, (∀ p, 0 ≤ w p) ∧ ∀ i : ℕ, H + i ≤ 2 * P →
    ∑ p ∈ range P, w p * cos (i * (π * (2 * p + 1) / (2 * P))) =
      P * TT i x * ∑ a ∈ range H, ∑ b ∈ range H, ((if a = b + i then h a * h b else 0) + if b = a + i then h a * h b else 0) := by
  obtain ⟨θ, rfl⟩ : ∃ θ, cos θ = x := ⟨_, cos_arccos (abs_le.1 hx).1 (abs_le.1 hx).2⟩
  --> ⊢ ∃ w, (∀ (p : ℕ), 0 ≤ w p) ∧ ∀ (i : ℕ), H + i ≤ 2 * P → … = ↑P * TT (↑i) (cos θ) * …
  let K (φ : ℝ) := ∑ a ∈ range H, ∑ b ∈ range H, h a * h b * cos ((a - b) * φ)
  have K0 (φ) : 0 ≤ K φ := by
    refine (add_nonneg (mul_self_nonneg (∑ a ∈ range H, h a * cos (a * φ))) (mul_self_nonneg (∑ a ∈ range H, h a * sin (a * φ)))).trans_eq ?_
    --> ⊢ (∑ a ∈ range H, h a * cos (↑a * φ)) * ∑ a ∈ range H, h a * cos (↑a * φ) + (∑ a ∈ range H, h a * sin (↑a * φ)) * ∑ a ∈ range H, h a * sin (↑a * φ) = K φ
    simp only [sum_mul_sum, ← sum_add_distrib]
    --> ⊢ ∑ x ∈ range H, ∑ x_1 ∈ range H, (h x * cos (↑x * φ) * (h x_1 * cos (↑x_1 * φ)) + h x * sin (↑x * φ) * (h x_1 * sin (↑x_1 * φ))) = K φ
    exact sum_congr rfl fun a _ => sum_congr rfl fun b _ => by rw [sub_mul, cos_sub]; /-> a : ℕ;  x✝¹ : a ∈ range H;  b : ℕ;  x✝ : b ∈ range H  ⊢ h a * cos (↑a * φ) * (h b * cos (↑b * φ)) + h a * sin (↑a * φ) * (h b * sin (↑b * φ)) = h a * h b * (cos (↑a * φ) * cos (↑b * φ) + sin (↑a * φ) * sin (↑b * φ)) -/ ring
  refine ⟨fun p => K (θ - π * (2 * p + 1) / (2 * P)) + K (θ + π * (2 * p + 1) / (2 * P)), fun p => add_nonneg (K0 _) (K0 _), fun i hi => ?_⟩
  --> i : ℕ;  hi : H + i ≤ 2 * P
  --> ⊢ ∑ p ∈ range P, (fun p => K (θ - π * (2 * ↑p + 1) / (2 * ↑P)) + K (θ + π * (2 * ↑p + 1) / (2 * ↑P))) p * … = …
  simp only [K, ← sum_add_distrib, sum_mul, mul_sum]
  --> ⊢ ∑ x ∈ range P, ∑ x_1 ∈ range H, ∑ i_1 ∈ range H, (h x_1 * h i_1 * cos ((↑x_1 - ↑i_1) * (θ - π * (2 * ↑x + 1) / (2 * ↑P))) + h x_1 * h i_1 * cos ((↑x_1 - ↑i_1) * (θ + π * (2 * ↑x + 1) / (2 * ↑P)))) * cos (↑i * (π * (2 * ↑x + 1) / (2 * ↑P))) = ∑ x ∈ range H, ∑ i_1 ∈ range H, ↑P * TT (↑i) (cos θ) * ((if x = i_1 + i then h x * h i_1 else 0) + if i_1 = x + i then h x * h i_1 else 0)
  rw [sum_comm]; refine sum_congr rfl fun a ha => ?_
  --> a : ℕ;  ha : a ∈ range H
  --> ⊢ ∑ x ∈ range P, ∑ i_1 ∈ range H, (h a * h i_1 * cos ((↑a - ↑i_1) * (θ - π * (2 * ↑x + 1) / (2 * ↑P))) + h a * h i_1 * cos ((↑a - ↑i_1) * (θ + π * (2 * ↑x + 1) / (2 * ↑P)))) * … = ∑ i_1 ∈ range H, ↑P * TT (↑i) (cos θ) * ((if a = i_1 + i then h a * h i_1 else 0) + if i_1 = a + i then h a * h i_1 else 0)
  rw [sum_comm]; refine sum_congr rfl fun b hb => ?_
  --> b : ℕ;  hb : b ∈ range H
  --> ⊢ ∑ x ∈ range P, (h a * h b * cos ((↑a - ↑b) * (θ - π * (2 * ↑x + 1) / (2 * ↑P))) + h a * h b * cos ((↑a - ↑b) * (θ + π * (2 * ↑x + 1) / (2 * ↑P)))) * … = ↑P * TT (↑i) (cos θ) * ((if a = b + i then h a * h b else 0) + if b = a + i then h a * h b else 0)
  rw [mem_range] at ha hb
  --> ha : a < H;  hb : b < H
  trans h a * h b * cos ((a - b) * θ) * ((if (a - b - i : ℤ) = 0 then (P : ℝ) else 0) + if (a - b + i : ℤ) = 0 then (P : ℝ) else 0)
  --> ⊢ … = h a * h b * cos ((↑a - ↑b) * θ) * ((if ↑a - ↑b - ↑i = 0 then ↑P else 0) + if ↑a - ↑b + ↑i = 0 then ↑P else 0)
  · rw [← sum_cos_nodes (by rw [abs_lt]; omega), ← sum_cos_nodes (by rw [abs_lt]; omega), ← sum_add_distrib, mul_sum]
    --> ⊢ … = ∑ i_1 ∈ range P, h a * h b * cos ((↑a - ↑b) * θ) * (cos (↑(↑a - ↑b - ↑i) * (π * (2 * ↑i_1 + 1) / (2 * ↑P))) + cos (↑(↑a - ↑b + ↑i) * (π * (2 * ↑i_1 + 1) / (2 * ↑P))))
    refine sum_congr rfl fun p _ => ?_
    --> p : ℕ;  x✝ : p ∈ range P
    --> ⊢ (h a * h b * cos ((↑a - ↑b) * (θ - π * (2 * ↑p + 1) / (2 * ↑P))) + h a * h b * cos ((↑a - ↑b) * (θ + π * (2 * ↑p + 1) / (2 * ↑P)))) * cos (↑i * (π * (2 * ↑p + 1) / (2 * ↑P))) = h a * h b * cos ((↑a - ↑b) * θ) * (cos (↑(↑a - ↑b - ↑i) * (π * (2 * ↑p + 1) / (2 * ↑P))) + cos (↑(↑a - ↑b + ↑i) * (π * (2 * ↑p + 1) / (2 * ↑P))))
    push_cast
    --> ⊢ … = h a * h b * cos ((↑a - ↑b) * θ) * (cos ((↑a - ↑b - ↑i) * (π * (2 * ↑p + 1) / (2 * ↑P))) + cos ((↑a - ↑b + ↑i) * (π * (2 * ↑p + 1) / (2 * ↑P))))
    generalize π * (2 * p + 1) / (2 * P) = t, (a - b : ℝ) = k
    --> t k : ℝ
    --> ⊢ (h a * h b * cos (k * (θ - t)) + h a * h b * cos (k * (θ + t))) * cos (↑i * t) = h a * h b * cos (k * θ) * (cos ((k - ↑i) * t) + cos ((k + ↑i) * t))
    simp only [mul_sub, mul_add, sub_mul, add_mul, cos_add, cos_sub]; ring
  --> ⊢ h a * h b * cos ((↑a - ↑b) * θ) * ((if ↑a - ↑b - ↑i = 0 then ↑P else 0) + if ↑a - ↑b + ↑i = 0 then ↑P else 0) = …
  simp only [show (a - b - i : ℤ) = 0 ↔ a = b + i by omega, show (a - b + i : ℤ) = 0 ↔ b = a + i by omega, mul_add]
  --> ⊢ ((h a * h b * cos ((↑a - ↑b) * θ) * if a = b + i then ↑P else 0) + h a * h b * cos ((↑a - ↑b) * θ) * if b = a + i then ↑P else 0) = (↑P * TT (↑i) (cos θ) * if a = b + i then h a * h b else 0) + ↑P * TT (↑i) (cos θ) * if b = a + i then h a * h b else 0
  congr 1 <;> split_ifs with e <;> simp [e, TT] <;> ring

end Helium
end

/-! ## What the numerical facts say about the two polynomials -/
noncomputable section
namespace Helium
open Finset Numerics
open scoped ContDiff

def par : Par := ⟨dim, charge, m, L, kappa, expo⟩
def AA (r i j : ℕ) : ℝ := A (max i j) (min i j) r
def Af (r : ℕ) : ℝ → ℝ → ℝ := ev2 n (AA r)
def Uf (r : ℕ) : ℝ → ℝ := ev N (U r)
/-- The supersolution for `σ = 0`, and the subsolution for `σ = 1`. -/
def PP (σ : ℕ) (z x y : ℝ) : ℝ := ∑ r ∈ range nr, sg σ r * (Uf r z * Af r x y)

variable {z x y : ℝ}
lemma abs_mul_le {a b a' b' : ℝ} (h : |a| ≤ a') (h' : |b| ≤ b') : |a * b| ≤ a' * b' :=
  abs_mul a b ▸ mul_le_mul h h' (abs_nonneg _) ((abs_nonneg _).trans h)
lemma wt_eq : wt = ww := rfl
lemma AA_comm (r i j) : AA r i j = AA r j i := by rw [AA, max_comm, min_comm, AA]
lemma Af_comm (r x y) : Af r x y = Af r y x := by
  rw [Af, ev2, ev_comm]; /-> ⊢ ev n (fun i => ev n (fun j => AA r i j) y) x = ev2 n (AA r) y x -/ exact ev_congr fun _ _ => ev_congr fun _ _ => AA_comm _ _ _
lemma rep_U (r) : Rep N (U r) (Uf r) := Sup.rep fun k hk => if_neg (by omega)

lemma sep_term (σ r) : Sep fun z x y => sg σ r * (Uf r z * Af r x y) := by
  refine Sep.mul ?_ _
  --> ⊢ Sep fun z x y => Uf r z * Af r x y
  convert Sep.sum (fun j => Sep.prod (u := Uf r) (v := ev n fun i => AA r i j) (w := fun y => ww j * TT j y)
    (by unfold Uf ev; fun_prop) (by unfold ev; fun_prop) (by fun_prop)) n using 4
  --> x✝² x✝¹ x✝ : ℝ
  --> ⊢ Uf r x✝² * Af r x✝¹ x✝ = ∑ r_1 ∈ range n, Uf r x✝² * (ev n (fun i => AA r i r_1) x✝¹ * (ww r_1 * TT (↑r_1) x✝))
  rw [Af, ev2, ev, mul_sum]; /-> ⊢ ∑ i ∈ range n, Uf r x✝² * (ww i * TT (↑i) x✝ * ev n (fun i_1 => AA r i_1 i) x✝¹) = … -/ exact sum_congr rfl fun _ _ => by ring

lemma rep_xpow (q) : Rep (q + 1) (xpow q) fun x => x ^ q := by
  induction q with
  --> ⊢ Rep (0 + 1) (xpow 0) fun x => x ^ 0
  | zero => exact ⟨fun k hk => by rw [xpow, if_pos (by omega)], fun x => by simp [ev, ww, xpow]⟩
  | succ q ih =>
    --> ih : Rep (q + 1) (xpow q) fun x => x ^ q  ⊢ Rep (q + 1 + 1) (xpow (q + 1)) fun x => x ^ (q + 1)
    refine ih.timesX.congr (fun k => ?_) fun x => by ring
    --> k : ℕ  ⊢ xpow (q + 1) k = (xpow q (k + 1) + xpow q (k - 1 + (1 - k))) / 2
    rw [xpow]; split_ifs with h h'
    --> h : q + 1 < k  ⊢ 0 = (xpow q (k + 1) + xpow q (k - 1 + (1 - k))) / 2
    · exact (ih.timesX.1 k h).symm
    --> h : ¬q + 1 < k;  h' : False  ⊢ 1 = (xpow q (k + 1) + xpow q (k - 1 + (1 - k))) / 2
    · contradiction
    --> h : ¬q + 1 < k;  h' : ¬False
    --> ⊢ (xpow (q + 1 - 1) (k + 1) + xpow (q + 1 - 1) (k - 1 + (1 - k))) / 2 = …
    · rfl

lemma times_poly (a : ℕ → ℝ) {b b' : ℕ} (h : ∀ q < b', b ≤ q → a q = 0) {f : ℝ → ℝ} (hf : ∀ x, f x = ∑ q ∈ range b', a q * x ^ q) :
    Times b (fun k => wt k / 2 * ∑ q ∈ range b', a q * xpow q k) f := by
  intro x
  --> x : ℝ  ⊢ f x = 2 * ∑ q ∈ range b, (fun k => wt k / 2 * ∑ q ∈ range b', a q * xpow q k) q * TT (↑q) x
  trans ev b (fun k => ∑ q ∈ range b', a q * xpow q k) x
  --> ⊢ f x = ev b (fun k => ∑ q ∈ range b', a q * xpow q k) x
  · rw [hf, ev_sum]
    --> ⊢ ∑ q ∈ range b', a q * x ^ q = ∑ r ∈ range b', ev b (fun k => a r * xpow r k) x
    refine sum_congr rfl fun q hq => ?_
    --> q : ℕ;  hq : q ∈ range b'  ⊢ a q * x ^ q = ev b (fun k => a q * xpow q k) x
    rw [ev_mul]
    --> ⊢ a q * x ^ q = a q * ev b (xpow q) x
    rcases le_or_gt b q with hb | hb
    --> hb : b ≤ q
    · simp [h q (mem_range.1 hq) hb]
    --> hb : q < b
    · rw [((rep_xpow q).mono hb).2]
  --> ⊢ ev b (fun k => ∑ q ∈ range b', a q * xpow q k) x = …
  · rw [ev, mul_sum]; /-> ⊢ ∑ k ∈ range b, ww k * TT (↑k) x * ∑ q ∈ range b', a q * xpow q k = ∑ i ∈ range b, 2 * (… i * TT (↑i) x) -/ exact sum_congr rfl fun k _ => by rw [wt_eq]; /-> k : ℕ;  x✝ : k ∈ range b  ⊢ … = 2 * ((fun k => ww k / 2 * ∑ q ∈ range b', a q * xpow q k) k * TT (↑k) x) -/ ring

lemma cf_eq {t} (ht : t < 8) (x) : par.cf t x = ∑ q ∈ range 13, monomial t q * tau ^ q * x ^ q := by
  have e : tau = t0 := (Real.tan_eq_sin_div_cos _).symm
  simp only [sum_range_succ, sum_range_zero]
  interval_cases t <;> simp [Par.cf, Par.poly, monomial, Numerics.odd, Numerics.even, e, gamma, par] <;> ring

lemma times13 (t) (ht : t < 8 := by omega) : Times 13 (co t) (par.cf t) := times_poly _ (by omega) (cf_eq ht)
lemma times9 (t) (ht : t < 8 := by omega) (h2 : 2 ≤ t := by omega) : Times 9 (co t) (par.cf t) :=
  times_poly _ (fun q h h' => by interval_cases t <;> interval_cases q <;> simp [monomial, Numerics.odd, Numerics.even]) (cf_eq ht)
lemma timesR : Times (m + 1) coR par.R := times_poly (fun q => L / 2 ^ m * m.choose q) (by omega) fun x => by
  --> ⊢ par.R x = ∑ q ∈ range (m + 1), L / 2 ^ m * ↑(m.choose q) * x ^ q
  simp only [Par.R, par]
  --> ⊢ L * ((1 + x) / 2) ^ m = ∑ q ∈ range (m + 1), L / 2 ^ m * ↑(m.choose q) * x ^ q
  rw [div_pow, add_comm, add_pow, sum_div, mul_sum]; /-> ⊢ ∑ i ∈ range (m + 1), L * (x ^ i * 1 ^ (m - i) * ↑(m.choose i) / 2 ^ m) = … -/ exact sum_congr rfl fun _ _ => by ring

lemma Rep.O {k c f} (h : Rep k c f) (hm : 0 < m) : Rep (k + m) (fun i =>
    (Helium.der k c i + (Helium.der k c (i + 1) + Helium.der k c (i - 1 + (1 - i))) / 2) / m + kappa * Helium.conv (m + 1) coR c i - expo * c i) (par.O f) :=
  (((((h.der.mono (n' := k + m) (by omega)).add (h.der.timesX.mono (by omega))).mul (1 / m)).add ((h.conv timesR (by omega)).mul kappa)).add
    ((h.mono (by omega)).mul (-expo))).congr (fun _ => by ring) fun _ => by simp only [Par.O, par]; /-> ⊢ (1 + x✝) / ↑m * deriv f x✝ + (kappa * { D := dim, Z := charge, m := m, L := L, κ := kappa, p := expo }.R x✝ - expo) * f x✝ = 1 / ↑m * (deriv f x✝ + x✝ * deriv f x✝) + kappa * ({ D := dim, Z := charge, m := m, L := L, κ := kappa, p := expo }.R x✝ * f x✝) + -expo * f x✝ -/ ring

lemma rep_RU (r) : Rep (N + m) (RU r) fun z => par.R z * Uf r z := (rep_U r).conv timesR (by omega)
lemma rep_RadU (hm : 0 < m) (σ r) : Rep (N + m + m) (RadU σ r) (par.Rad (energy σ) (Uf r)) := by
  have a : Rep _ (OU r) _ := (rep_U r).O hm
  --> a : Rep (N + m) (OU r) (par.O (Uf r))
  have b : Rep _ (OOU r) _ := a.O hm
  --> b : Rep (N + m + m) (OOU r) (par.O (par.O (Uf r)))
  have c : Rep (N + m + m) (RRU r) _ := (rep_RU r).conv timesR (by omega)
  --> c : Rep (N + m + m) (RRU r) fun x => par.R x * (par.R x * Uf r x)
  exact (((b.mul (-(1 / 2))).add ((a.mono (by omega)).mul (1 - dim))).add (c.mul (-energy σ))).congr
    (fun _ => by rw [RadU]; ring) fun _ => by rw [Par.Rad, show par.D = dim from rfl]; /-> x✝ : ℝ  ⊢ -(1 / 2) * par.O (par.O (Uf r)) x✝ - (↑dim - 1) * par.O (Uf r) x✝ - energy σ * (par.R x✝ * (par.R x✝ * Uf r x✝)) = -(1 / 2) * par.O (par.O (Uf r)) x✝ + (1 - ↑dim) * par.O (Uf r) x✝ + -energy σ * (par.R x✝ * (par.R x✝ * Uf r x✝)) -/ ring

def BB (t s j i : ℕ) : ℝ := if i < n then mixed t s (max i j) (min i j) else 0
def B0 (s j i : ℕ) : ℝ := if i < n then AA s i j else 0
def QQ (s i j : ℕ) : ℝ :=
  conv 9 (co 3) (fun j => if j < n then
    conv 13 (co 0) (der n (der n (B0 s j))) i + conv 13 (co 1) (der n (B0 s j)) i + conv 9 (co 2) (BB 0 s j) i else 0) j +
  conv 9 (co 6) (fun j => if j < n then conv 9 (co 4) (BB 1 s j) i else 0) j +
  conv 9 (co 7) (fun j => if j < n then conv 9 (co 5) (BB 1 s j) i else 0) j
def Mix (t s : ℕ) (x y : ℝ) : ℝ := ∑ r ∈ range nr, mix t s r * Af r x y
def Mixed (t s : ℕ) (x y : ℝ) : ℝ := ev n (fun j => ev n (BB t s j) x) y
lemma Mixed_comm (t s x y) : Mixed t s x y = Mixed t s y x := by
  rw [Mixed, ev_comm]; /-> ⊢ ev n (fun i => ev n (fun j => BB t s j i) y) x = Mixed t s y x -/ exact ev_congr fun i hi => ev_congr fun j hj => by simp [BB, hi, hj, max_comm, min_comm]

/-- Faster forms of `der` and `conv`. -/
def der' (c : ℕ → ℝ) (k : ℕ) : ℝ :=
  ∑ l ∈ range ((n + 15 - k) / 16), ∑ t ∈ range 8, ((2 * (k + 16 * l + 2 * t + 1) : ℕ) : ℝ) * c (k + 16 * l + 2 * t + 1)
def conv' (t b e : ℕ) (c : ℕ → ℝ) (k : ℕ) : ℝ :=
  ∑ q ∈ range b, co t (2 * q + e) * (c (k + (2 * q + e)) + c (k - (2 * q + e) + (2 * q + e - k)))
def QQ' (s i j : ℕ) : ℝ :=
  conv' 3 5 0 (fun j => if j < n then conv' 0 7 0 (der' (der' (B0 s j))) i + conv' 1 6 1 (der' (B0 s j)) i + conv' 2 5 0 (BB 0 s j) i else 0) j +
  conv 9 (co 6) (fun j => if j < n then conv' 4 5 0 (BB 1 s j) i else 0) j +
  conv 9 (co 7) (fun j => if j < n then conv' 5 4 1 (BB 1 s j) i else 0) j

lemma der'_eq {c} (h : Sup n c) : der' c = der n c := by
  funext k
  --> k : ℕ  ⊢ der' c k = der n c k
  have (b : ℕ) : ∑ l ∈ range b, ∑ t ∈ range 8, ((2 * (k + 16 * l + 2 * t + 1) : ℕ) : ℝ) * c (k + 16 * l + 2 * t + 1) =
      ∑ l ∈ range (8 * b), ((2 * (k + 2 * l + 1) : ℕ) : ℝ) * c (k + 2 * l + 1) := by
    induction b with
    --> ⊢ ∑ l ∈ range 0, … = ∑ l ∈ range (8 * 0), …
    | zero => rfl
    | succ b ih =>
      --> ih : ∑ l ∈ range b, ∑ t ∈ range 8, ↑(2 * (k + 16 * l + 2 * t + 1)) * c (k + 16 * l + 2 * t + 1) = ∑ l ∈ range (8 * b), ↑(2 * (k + 2 * l + 1)) * c (k + 2 * l + 1)
      --> ⊢ ∑ l ∈ range (b + 1), … = ∑ l ∈ range (8 * (b + 1)), …
      rw [sum_range_succ, ih, Nat.mul_succ 8, sum_range_add _ (8 * b) 8]
      --> ⊢ ∑ l ∈ range (8 * b), … + ∑ t ∈ range 8, ↑(2 * (k + 16 * b + 2 * t + 1)) * c (k + 16 * b + 2 * t + 1) = ∑ x ∈ range (8 * b), ↑(2 * (k + 2 * x + 1)) * c (k + 2 * x + 1) + ∑ x ∈ range 8, ↑(2 * (k + 2 * (8 * b + x) + 1)) * c (k + 2 * (8 * b + x) + 1)
      exact congrArg _ (sum_congr rfl fun t _ => by rw [show k + 16 * b + 2 * t = k + 2 * (8 * b + t) by ring])
  rw [der', this]
  --> ⊢ ∑ l ∈ range (8 * ((n + 15 - k) / 16)), ↑(2 * (k + 2 * l + 1)) * c (k + 2 * l + 1) = der n c k
  exact (sum_subset (range_mono (by omega)) fun l _ hl => by rw [h _ (by rw [mem_range] at hl; omega), mul_zero]).symm

lemma QQ'_eq (a : (∀ q < 6, co 0 (2 * q + 1) = 0) ∧ ∀ q < 7, co 1 (2 * q) = 0)
    (b : (∀ t < 3, ∀ q < 4, co (2 + t) (2 * q + 1) = 0) ∧ ∀ q < 5, co 5 (2 * q) = 0) : QQ' = QQ := by
  have split (f : ℕ → ℝ) (b) : ∑ q ∈ range (2 * b + 1), f q = ∑ q ∈ range (b + 1), f (2 * q) + ∑ q ∈ range b, f (2 * q + 1) := by
    induction b with
    --> b : (∀ t < 3, ∀ q < 4, co (2 + t) (2 * q + 1) = 0) ∧ ∀ q < 5, co 5 (2 * q) = 0
    --> ⊢ ∑ q ∈ range (2 * 0 + 1), f q = ∑ q ∈ range (0 + 1), f (2 * q) + ∑ q ∈ range 0, f (2 * q + 1)
    | zero => simp
    --> ih : ∑ q ∈ range (2 * b + 1), f q = ∑ q ∈ range (b + 1), f (2 * q) + ∑ q ∈ range b, f (2 * q + 1)
    --> ⊢ ∑ q ∈ range (2 * (b + 1) + 1), f q = ∑ q ∈ range (b + 1 + 1), f (2 * q) + ∑ q ∈ range (b + 1), f (2 * q + 1)
    | succ b ih => rw [Nat.mul_succ, sum_range_succ, sum_range_succ, ih]; simp only [sum_range_succ, Nat.mul_succ]; /-> ⊢ ∑ q ∈ range b, f (2 * q) + f (2 * b) + ∑ q ∈ range b, f (2 * q + 1) + f (2 * b + 1) + f (2 * b + 2) = ∑ q ∈ range b, f (2 * q) + f (2 * b) + f (2 * b + 2) + (∑ q ∈ range b, f (2 * q + 1) + f (2 * b + 1)) -/ ring
  have even (t b) (h : ∀ q < b, co t (2 * q + 1) = 0) : conv' t (b + 1) 0 = conv (2 * b + 1) (co t) := by
    funext c k; rw [conv, split, sum_eq_zero (s := range b) fun q hq => by rw [h q (mem_range.1 hq), zero_mul], add_zero]; /-> c : ℕ → ℝ;  k : ℕ  ⊢ conv' t (b + 1) 0 c k = ∑ q ∈ range (b + 1), co t (2 * q) * (c (k + 2 * q) + c (k - 2 * q + (2 * q - k))) -/ rfl
  have odd (t b) (h : ∀ q < b + 1, co t (2 * q) = 0) : conv' t b 1 = conv (2 * b + 1) (co t) := by
    funext c k; rw [conv, split, sum_eq_zero (s := range (b + 1)) fun q hq => by rw [h q (mem_range.1 hq), zero_mul], zero_add]; /-> c : ℕ → ℝ;  k : ℕ  ⊢ conv' t b 1 c k = ∑ q ∈ range b, co t (2 * q + 1) * (c (k + (2 * q + 1)) + c (k - (2 * q + 1) + (2 * q + 1 - k))) -/ rfl
  have r (s j) : Rep n (B0 s j) _ := Sup.rep fun k hk => if_neg hk.not_gt
  --> r : ∀ (s j : ℕ), Rep n (B0 s j) (ev n (B0 s j))
  funext s i j
  --> s i j : ℕ  ⊢ QQ' s i j = QQ s i j
  rw [QQ', even 0 6 a.1, odd 1 6 a.2, even 2 4 (b.1 0 (by omega)), even 3 4 (b.1 1 (by omega)), even 4 4 (b.1 2 (by omega)), odd 5 4 b.2]
  --> ⊢ conv (2 * 4 + 1) (co 3) (fun j => if j < n then conv (2 * 6 + 1) (co 0) (der' (der' (B0 s j))) i + conv (2 * 6 + 1) (co 1) (der' (B0 s j)) i + conv (2 * 4 + 1) (co 2) (BB 0 s j) i else 0) j + conv 9 (co 6) (fun j => if j < n then conv (2 * 4 + 1) (co 4) (BB 1 s j) i else 0) j + conv 9 (co 7) (fun j => if j < n then conv (2 * 4 + 1) (co 5) (BB 1 s j) i else 0) j = QQ s i j
  simp only [fun j => der'_eq (r s j).1, fun j => der'_eq (r s j).der.1]; /-> ⊢ conv (2 * 4 + 1) (co 3) (fun j => if j < n then conv (2 * 6 + 1) (co 0) (der n (der n (B0 s j))) i + conv (2 * 6 + 1) (co 1) (der n (B0 s j)) i + … else 0) j + … + … = QQ s i j -/ rfl

lemma abs_add_le' {a b a' b' : ℝ} (h : |a| ≤ a') (h' : |b| ≤ b') : |a + b| ≤ a' + b' := (abs_add_le _ _).trans (add_le_add h h')
lemma coefficients_le (hx : |x| ≤ 1) (hy : |y| ≤ 1) : |par.SS x y| ≤ boundS ∧ |par.UU x y| ≤ boundU := by
  have add := @abs_add_le'
  --> add : ∀ {a b a' b' : ℝ}, |a| ≤ a' → |b| ≤ b' → |a + b| ≤ a' + b'
  have cf (t u) {x y : ℝ} (hx : |x| ≤ 1) (hy : |y| ≤ 1) (h : t < 8 ∧ u < 8) : |par.cf t x * par.cf u y| ≤ conorm t * conorm u :=
    abs_mul_le ((times13 t).le hx) ((times13 u).le hy)
  rw [boundS, boundU, two_mul, two_mul]
  --> ⊢ |par.SS x y| ≤ conorm 2 * conorm 3 + conorm 2 * conorm 3 ∧ |par.UU x y| ≤ conorm 4 * conorm 6 + conorm 5 * conorm 7 + (conorm 4 * conorm 6 + conorm 5 * conorm 7)
  exact ⟨add (cf 2 3 hx hy (by omega)) (cf 2 3 hy hx (by omega)),
    add (add (cf 4 6 hx hy (by omega)) (cf 5 7 hx hy (by omega))) (add (cf 4 6 hy hx (by omega)) (cf 5 7 hy hx (by omega)))⟩

lemma ev2_add {k} (a b : ℕ → ℕ → ℝ) : ev2 k (fun i j => a i j + b i j) x y = ev2 k a x y + ev2 k b x y := by simp only [ev2, ev_add]

lemma ev_QQ (s x y) : ev2 (n + 12) (QQ s) x y = par.cf 3 y * (par.Ang (fun x => Af s x y) x + par.cf 2 x * Mixed 0 s x y) +
    par.cf 6 y * (par.cf 4 x * Mixed 1 s x y) + par.cf 7 y * (par.cf 5 x * Mixed 1 s x y) := by
  have b (t j) : Rep n (BB t s j) _ := Sup.rep fun k hk => if_neg hk.not_gt
  --> b : ∀ (t j : ℕ), Rep n (BB t s j) (ev n (BB t s j))
  have a (j) : Rep n (B0 s j) _ := Sup.rep fun k hk => if_neg hk.not_gt
  --> a : ∀ (j : ℕ), Rep n (B0 s j) (ev n (B0 s j))
  have e : (fun x => Af s x y) = fun x => ev n (fun j => ev n (B0 s j) x) y :=
    funext fun x => ev_congr fun _ _ => ev_congr fun _ h => (if_pos h).symm
  unfold QQ
  --> ⊢ ev2 (n + 12) (fun i j => conv 9 (co 3) (fun j => if j < n then conv 13 (co 0) (der n (der n (B0 s j))) i + conv 13 (co 1) (der n (B0 s j)) i + conv 9 (co 2) (BB 0 s j) i else 0) j + conv 9 (co 6) (fun j => if j < n then conv 9 (co 4) (BB 1 s j) i else 0) j + conv 9 (co 7) (fun j => if j < n then conv 9 (co 5) (BB 1 s j) i else 0) j) x y = …
  rw [ev2_add, ev2_add, stage (times9 3) fun j => ((((a j).der.der.1.rep.conv (n' := n + 12) (times13 0) (by omega)).add
      ((a j).der.1.rep.conv (times13 1) (by omega))).add ((b 0 j).conv (times9 2) (by omega))).2 x,
    stage (times9 6) fun j => ((b 1 j).conv (times9 4) (by omega)).2 x, stage (times9 7) fun j => ((b 1 j).conv (times9 5) (by omega)).2 x,
    Par.Ang, e, deriv_ev_ev, deriv_ev_ev]
  simp only [ev_add, ev_mul, Mixed]

section
variable (hc : ∀ i < n, ∀ j < n, count i j ≤ nr)
include hc

lemma Mixed_near (hx : |x| ≤ 1) (hy : |y| ≤ 1) (t s) : |Mix t s x y - Mixed t s x y| ≤ loss t s := by
  have e : Mix t s x y - Mixed t s x y = ev n (fun j => ev n (fun i => ∑ r ∈ range nr,
      (if start t s (Numerics.grade (max i j) (min i j)) ≤ r ∧ r < stop t s (Numerics.grade (max i j) (min i j)) then 0 else mix t s r) * AA r i j) x) y := by
    simp only [Mix, Mixed, Af, ev2, ← ev_mul, ← ev_sum, ← ev_sub]
    --> ⊢ ev n (fun k => ev n (fun k_1 => ∑ r ∈ range nr, mix t s r * AA r k_1 k - BB t s k k_1) x) y = …
    refine ev_congr fun j hj => ev_congr fun i hi => ?_
    --> j : ℕ;  hj : j < n;  i : ℕ;  hi : i < n  ⊢ ∑ r ∈ range nr, mix t s r * AA r i j - BB t s j i = …
    have := hc (max i j) (by omega) (min i j) (by omega)
    --> this : count (max i j) (min i j) ≤ nr
    simp only [BB, if_pos hi, mixed, AA]
    generalize max i j = a, min i j = b at this ⊢
    --> a b : ℕ;  this : count a b ≤ nr
    --> ⊢ ∑ r ∈ range nr, mix t s r * A a b r - ∑ r ∈ range (min (stop t s (Numerics.grade a b)) (count a b) - start t s (Numerics.grade a b)), mix t s (start t s (Numerics.grade a b) + r) * A a b (start t s (Numerics.grade a b) + r) = ∑ r ∈ range nr, (if start t s (Numerics.grade a b) ≤ r ∧ r < stop t s (Numerics.grade a b) then 0 else mix t s r) * A a b r
    rw [← sum_Ico_eq_sum_range (fun r => mix t s r * A a b r), ← inter_eq_right.2 (show Ico _ _ ⊆ range nr from fun r hr => by simp at hr ⊢; /-> r : ℕ;  hr : start t s (Numerics.grade a b) ≤ r ∧ r < stop t s (Numerics.grade a b) ∧ r < count a b  ⊢ r < nr -/ omega),
      ← sum_ite_mem, ← sum_sub_distrib]
    --> ⊢ ∑ x ∈ range nr, (mix t s x * A a b x - if x ∈ Ico (start t s (Numerics.grade a b)) (min (stop t s (Numerics.grade a b)) (count a b)) then mix t s x * A a b x else 0) = …
    refine sum_congr rfl fun r _ => ?_
    --> r : ℕ;  x✝ : r ∈ range nr  ⊢ (mix t s r * A a b r - if r ∈ … then mix t s r * A a b r else 0) = …
    by_cases h : r < count a b
    --> h : r < count a b
    · simp only [mem_Ico, lt_min_iff, h, and_true]; /-> ⊢ (mix t s r * A a b r - if … then mix t s r * A a b r else 0) = (if start t s (Numerics.grade a b) ≤ r ∧ r < stop t s (Numerics.grade a b) then 0 else mix t s r) * A a b r -/ split_ifs <;> simp
    --> h : ¬r < count a b
    · simp [show A a b r = 0 from if_neg fun h' => h h'.2]
  rw [e]
  --> ⊢ |ev n (fun j => ev n (fun i => ∑ r ∈ range nr, (if start t s (Numerics.grade (max i j) (min i j)) ≤ r ∧ r < stop t s (Numerics.grade (max i j) (min i j)) then 0 else mix t s r) * AA r i j) x) y| ≤ loss t s
  refine ev_le hy fun j => ev_le hx fun i => (abs_sum_le_sum_abs _ _).trans ?_
  --> j i : ℕ
  --> ⊢ ∑ i_1 ∈ range nr, |(if … ≤ i_1 ∧ i_1 < … then 0 else mix t s i_1) * AA i_1 i j| ≤ dropped t s (Numerics.grade (max i j) (min i j)) * column (max i j) (min i j)
  rw [dropped, sum_mul]
  --> ⊢ … ≤ ∑ i_1 ∈ range nr, (if start t s … ≤ i_1 ∧ i_1 < stop t s (Numerics.grade (max i j) (min i j)) then 0 else |mix t s i_1|) * column (max i j) (min i j)
  exact sum_le_sum fun r hr => abs_mul_le (by split_ifs <;> simp) (single_le_sum (f := fun r => |AA r i j|) (fun _ _ => abs_nonneg _) hr)

variable (hQ : QQ' = QQ)
include hQ

lemma slice (hz : |z| ≤ 1) (hx : |x| ≤ 1) (hy : |y| ≤ 1) (s) :
    |Uf s z * (par.Kin (Af s) x y + par.SS x y * Mix 0 s x y + par.UU x y * Mix 1 s x y - if s = 0 then delta else 0)| ≤ Numerics.residual s := by
  let c (i j : ℕ) : ℝ := QQ' s i j + QQ' s j i - if s = 0 ∧ i = 0 ∧ j = 0 then delta else 0
  have e : Numerics.residual s = (∑ k ∈ range N, ww k * |U s k|) *
    (∑ j ∈ range (n + 12), ww j * ∑ i ∈ range (n + 12), ww i * |c i j| + boundS * loss 0 s + boundU * loss 1 s) := rfl
  have u : |Uf s z| ≤ _ := ev_le hz fun _ => le_rfl
  --> u : |Uf s z| ≤ ∑ k ∈ range N, ww k * |U s k|
  rw [e]
  --> ⊢ … ≤ (∑ k ∈ range N, ww k * |U s k|) * (∑ j ∈ range (n + 12), ww j * ∑ i ∈ range (n + 12), ww i * |c i j| + boundS * loss 0 s + boundU * loss 1 s)
  refine abs_mul_le u (le_of_eq_of_le (congrArg _ ?_) (abs_add_le' (abs_add_le' (ev2_le hx hy c)
    (abs_mul_le (coefficients_le hx hy).1 (Mixed_near hc hx hy 0 s))) (abs_mul_le (coefficients_le hx hy).2 (Mixed_near hc hx hy 1 s))))
  --> ⊢ … = ev2 (n + 12) c x y + par.SS x y * (Mix 0 s x y - Mixed 0 s x y) + par.UU x y * (Mix 1 s x y - Mixed 1 s x y)
  have k : ev2 (n + 12) c x y = ev2 (n + 12) (QQ s) x y + ev2 (n + 12) (QQ s) y x - if s = 0 then delta else 0 := by
    simp only [ev2, c, ev_add, ev_sub, hQ]
    --> ⊢ ev (n + 12) (fun k => ev (n + 12) (fun k_1 => QQ s k_1 k) x) y + ev (n + 12) (fun k => ev (n + 12) (QQ s k) x) y - ev (n + 12) (fun k => ev (n + 12) (fun k_1 => if s = 0 ∧ k_1 = 0 ∧ k = 0 then delta else 0) x) y = ev (n + 12) (fun k => ev (n + 12) (fun k_1 => QQ s k_1 k) x) y + ev (n + 12) (fun j => ev (n + 12) (fun i => QQ s i j) y) x - if s = 0 then delta else 0
    refine congrArg₂ _ (congrArg _ (ev_comm _)) ?_
    --> ⊢ … = if s = 0 then delta else 0
    by_cases h : s = 0 <;> simp [h, ite_and, ev_zero, ev_const]
  rw [k, ev_QQ, ev_QQ]
  --> ⊢ … = (par.cf 3 y * (par.Ang (fun x => Af s x y) x + par.cf 2 x * Mixed 0 s x y) + par.cf 6 y * (par.cf 4 x * Mixed 1 s x y) + par.cf 7 y * (par.cf 5 x * Mixed 1 s x y) + (par.cf 3 x * (par.Ang (fun x_1 => Af s x_1 x) y + par.cf 2 y * Mixed 0 s y x) + par.cf 6 x * (par.cf 4 y * Mixed 1 s y x) + par.cf 7 x * (par.cf 5 y * Mixed 1 s y x)) - if s = 0 then delta else 0) + … + …
  simp only [Par.Kin, Par.SS, Par.UU, Mixed_comm _ _ y x, Af_comm _ _ x]; ring

/-- The residual of each polynomial is close to the constant `±delta`. -/
theorem residual_le (hm : 0 < m) (nr0 : 0 < nr) (N0 : 0 < N) (hz : |z| ≤ 1) (hx : |x| ≤ 1) (hy : |y| ≤ 1) (σ) :
    |par.Op (energy σ) (PP σ) z x y - sg σ 0 * delta| ≤ ∑ s ∈ range nr, Numerics.residual s + ∑ r ∈ range nr, missed σ r := by
  let miss (t : ℕ) (f : ℝ) (r : ℕ) := sg σ r * f - ∑ s ∈ range nr, mix t s r * (sg σ s * Uf s z)
  have U0 : Uf 0 z = 1 := (ev_congr fun k hk => by by_cases h : k = 0 <;> simp [U, h, N0]).trans (ev_const N0 1)
  have swap (t) (a : ℝ) : ∑ s ∈ range nr, a * (sg σ s * Uf s z * Mix t s x y) =
      ∑ r ∈ range nr, a * ((∑ s ∈ range nr, mix t s r * (sg σ s * Uf s z)) * Af r x y) := by
    simp only [Mix, mul_sum, sum_mul]
    --> ⊢ ∑ x_1 ∈ range nr, ∑ i ∈ range nr, a * (sg σ x_1 * Uf x_1 z * (mix t x_1 i * Af i x y)) = ∑ x_1 ∈ range nr, ∑ i ∈ range nr, a * (mix t i x_1 * (sg σ i * Uf i z) * Af x_1 x y)
    rw [sum_comm]; /-> ⊢ ∑ y_1 ∈ range nr, ∑ x_1 ∈ range nr, a * (sg σ x_1 * Uf x_1 z * (mix t x_1 y_1 * Af y_1 x y)) = … -/ exact sum_congr rfl fun _ _ => sum_congr rfl fun _ _ => by ring
  have d : sg σ 0 * delta = ∑ s ∈ range nr, sg σ s * Uf s z * if s = 0 then delta else 0 := by simp [nr0, U0]
  have e : par.Op (energy σ) (PP σ) z x y - sg σ 0 * delta =
      ∑ s ∈ range nr, sg σ s * (Uf s z * (par.Kin (Af s) x y + par.SS x y * Mix 0 s x y + par.UU x y * Mix 1 s x y - if s = 0 then delta else 0)) +
      ∑ r ∈ range nr, (par.SS x y * miss 0 (par.Rad (energy σ) (Uf r) z) r + par.UU x y * miss 1 (par.R z * Uf r z) r) * Af r x y := by
    unfold PP
    --> ⊢ par.Op (energy σ) (fun z x y => ∑ r ∈ range nr, sg σ r * (Uf r z * Af r x y)) z x y - sg σ 0 * delta = …
    rw [par.Op_sum _ (sep_term σ), d]
    --> ⊢ (∑ r ∈ range nr, par.Op (energy σ) (fun z x y => sg σ r * (Uf r z * Af r x y)) z x y - ∑ s ∈ range nr, sg σ s * Uf s z * if s = 0 then delta else 0) = …
    linear_combination (norm := skip) -swap 0 (par.SS x y) - swap 1 (par.UU x y)
    --> ⊢ … + (∑ s ∈ range nr, par.SS x y * (sg σ s * Uf s z * Mix 0 s x y) + ∑ s ∈ range nr, par.UU x y * (sg σ s * Uf s z * Mix 1 s x y)) - (… + (∑ r ∈ range nr, par.SS x y * ((∑ s ∈ range nr, mix 0 s r * (sg σ s * Uf s z)) * Af r x y) + ∑ r ∈ range nr, par.UU x y * ((∑ s ∈ range nr, mix 1 s r * (sg σ s * Uf s z)) * Af r x y))) = 0
    simp only [← sum_sub_distrib, ← sum_add_distrib]
    refine sum_eq_zero fun r _ => ?_
    --> r : ℕ;  x✝ : r ∈ range nr
    --> ⊢ (… - sg σ r * Uf r z * if r = 0 then delta else 0) + (par.SS x y * (sg σ r * Uf r z * Mix 0 r x y) + par.UU x y * (sg σ r * Uf r z * Mix 1 r x y)) - (sg σ r * (Uf r z * (par.Kin (Af r) x y + par.SS x y * Mix 0 r x y + par.UU x y * Mix 1 r x y - if r = 0 then delta else 0)) + … + (… + …)) = 0
    rw [par.Op_mul, par.Op_prod]; simp only [miss]; /-> ⊢ (sg σ r * (Uf r z * par.Kin (Af r) x y + (par.SS x y * par.Rad (energy σ) (Uf r) z + par.UU x y * (par.R z * Uf r z)) * Af r x y) - …) + … - (… + (par.SS x y * (sg σ r * par.Rad (energy σ) (Uf r) z - ∑ s ∈ range nr, mix 0 s r * (sg σ s * Uf s z)) + par.UU x y * (sg σ r * (par.R z * Uf r z) - ∑ s ∈ range nr, mix 1 s r * (sg σ s * Uf s z))) * Af r x y + …) = 0 -/ ring
  rw [e]
  --> ⊢ |∑ s ∈ range nr, sg σ s * (Uf s z * (par.Kin (Af s) x y + par.SS x y * Mix 0 s x y + par.UU x y * Mix 1 s x y - if s = 0 then delta else 0)) + ∑ r ∈ range nr, (par.SS x y * miss 0 (par.Rad (energy σ) (Uf r) z) r + par.UU x y * miss 1 (par.R z * Uf r z) r) * Af r x y| ≤ …
  refine (abs_add_le _ _).trans (add_le_add ?_ ?_) <;> refine (abs_sum_le_sum_abs _ _).trans (sum_le_sum fun r _ => ?_)
  --> r : ℕ;  x✝ : r ∈ range nr
  --> ⊢ |sg σ r * (Uf r z * (par.Kin (Af r) x y + par.SS x y * Mix 0 r x y + par.UU x y * Mix 1 r x y - if r = 0 then delta else 0))| ≤ Numerics.residual r
  · rw [abs_mul, show |sg σ r| = 1 by unfold sg; split_ifs <;> simp, one_mul]; /-> ⊢ |Uf r z * …| ≤ Numerics.residual r -/ exact slice hc hQ hz hx hy r
  --> r : ℕ;  x✝ : r ∈ range nr  ⊢ |…| ≤ missed σ r
  have small (t) {c f} (h : Rep (N + m + m) c f) :
      |miss t (f z) r| ≤ ∑ k ∈ range (N + m + m), ww k * |sg σ r * c k - ∑ s ∈ range nr, mix t s r * signed σ k s| := by
    refine le_of_eq_of_le (congrArg _ ?_) (ev_le hz fun _ => le_rfl)
    --> ⊢ miss t (f z) r = ev (N + m + m) (fun x => sg σ r * c x - ∑ s ∈ range nr, mix t s r * signed σ x s) z
    simp only [miss, ev_sub, ev_mul, ev_sum, signed, h.2, fun s => ((rep_U s).mono (n' := N + m + m) (by omega)).2]
  exact abs_mul_le (abs_add_le' (abs_mul_le (coefficients_le hx hy).1 (small 0 (rep_RadU hm σ r)))
    (abs_mul_le (coefficients_le hx hy).2 (small 1 ((rep_RU r).mono (by omega))))) (ev2_le hx hy (AA r))
end

/-- A series is at least its least deconvolved value on the grid. -/
lemma hull {d} (hk : 0 < points d ∧ degree d ≤ points d ∧ ∀ i < degree d + 1, 0 < gain d i) (hx : |x| ≤ 1) {g : ℝ} {k : ℕ} (a : ℕ → ℝ) (c : ℕ → ℕ → ℝ)
    (h : ∀ p < points d, g ≤ ∑ r ∈ range k, a r * ∑ i ∈ range (degree d + 1), control d p i * c r i) :
    g ≤ ∑ r ∈ range k, a r * ev (degree d + 1) (c r) x := by
  obtain ⟨P0, big, pos⟩ := hk
  --> P0 : 0 < points d;  big : degree d ≤ points d;  pos : ∀ i < degree d + 1, 0 < gain d i
  obtain ⟨w, w0, hw⟩ := kernel (window d) (taps d) (points d) hx
  --> w : ℕ → ℝ;  w0 : ∀ (p : ℕ), 0 ≤ w p
  --> hw : ∀ (i : ℕ), taps d + i ≤ 2 * points d → ∑ p ∈ range (points d), w p * Real.cos (↑i * (Real.pi * (2 * ↑p + 1) / (2 * ↑(points d)))) = ↑(points d) * TT (↑i) x * ∑ a ∈ range (taps d), ∑ b ∈ range (taps d), ((if a = b + i then window d a * window d b else 0) + if b = a + i then window d a * window d b else 0)
  have g0 := pos 0 (by omega)
  --> g0 : 0 < gain d 0
  have key (i) (hi : i ∈ range (degree d + 1)) : ∑ p ∈ range (points d), w p * control d p i = points d * gain d 0 * (ww i * TT i x) := by
    rw [mem_range] at hi
    --> hi : i < degree d + 1
    have := pos i hi
    --> this : 0 < gain d i
    simp only [Numerics.control, mul_left_comm (w _), ← mul_sum]
    --> ⊢ wt i * gain d 0 / gain d i * ∑ i_1 ∈ range (points d), w i_1 * Real.cos (↑i * (Real.pi * (2 * ↑i_1 + 1) / (2 * ↑(points d)))) = …
    rw [hw i (by rw [taps]; omega), ← gain, wt_eq]; /-> ⊢ ww i * gain d 0 / gain d i * (↑(points d) * TT (↑i) x * gain d i) = … -/ field_simp
  have one : ∑ p ∈ range (points d), w p = points d * gain d 0 := by simpa [Numerics.control, wt, ww, g0.ne'] using key 0 (by simp)
  have := sum_le_sum fun p hp => mul_le_mul_of_nonneg_left (h p (mem_range.1 hp)) (w0 p)
  --> this : ∑ i ∈ range (points d), w i * g ≤ ∑ i ∈ range (points d), w i * ∑ r ∈ range k, a r * ∑ i_1 ∈ range (degree d + 1), Numerics.control d i i_1 * c r i_1
  rw [← sum_mul, one] at this
  --> this : ↑(points d) * gain d 0 * g ≤ …
  refine le_of_mul_le_mul_left (this.trans_eq ?_) (by positivity)
  --> ⊢ ∑ i ∈ range (points d), w i * ∑ r ∈ range k, a r * ∑ i_1 ∈ range (degree d + 1), Numerics.control d i i_1 * c r i_1 = ↑(points d) * gain d 0 * …
  simp only [ev, mul_sum]
  --> ⊢ ∑ x ∈ range (points d), ∑ x_1 ∈ range k, ∑ i ∈ range (degree d + 1), w x * (a x_1 * (Numerics.control d x i * c x_1 i)) = ∑ x_1 ∈ range k, ∑ i ∈ range (degree d + 1), ↑(points d) * gain d 0 * (a x_1 * (ww i * TT (↑i) x * c x_1 i))
  rw [sum_comm]; refine sum_congr rfl fun r _ => ?_
  --> r : ℕ;  x✝ : r ∈ range k
  --> ⊢ ∑ x ∈ range (points d), ∑ i ∈ range (degree d + 1), w x * (a r * (Numerics.control d x i * c r i)) = ∑ i ∈ range (degree d + 1), ↑(points d) * gain d 0 * (a r * (ww i * TT (↑i) x * c r i))
  rw [sum_comm]; refine sum_congr rfl fun i hi => ?_
  --> i : ℕ;  hi : i ∈ range (degree d + 1)  ⊢ ∑ x ∈ range (points d), … = …
  trans a r * c r i * ∑ p ∈ range (points d), w p * control d p i
  --> ⊢ … = a r * c r i * ∑ p ∈ range (points d), w p * Numerics.control d p i
  · rw [mul_sum]; /-> ⊢ … = ∑ i_1 ∈ range (points d), a r * c r i * (w i_1 * Numerics.control d i_1 i) -/ exact sum_congr rfl fun _ _ => by ring
  --> ⊢ a r * c r i * ∑ p ∈ range (points d), w p * Numerics.control d p i = …
  · rw [key i hi]; /-> ⊢ a r * c r i * (↑(points d) * gain d 0 * (ww i * TT (↑i) x)) = … -/ ring

lemma margin (hk : ∀ d < 2, 0 < points d ∧ degree d ≤ points d ∧ ∀ i < degree d + 1, 0 < gain d i) (hl : kept ≤ rg) (d0 : degree 0 < N) (d1 : degree 1 < n)
    (h : ∀ p < points 1, ∀ q < p + 1, failures p q = 0) (hz : |z| ≤ 1) (hx : |x| ≤ 1) (hy : |y| ≤ 1) :
    gmin ≤ ∑ r ∈ range rg, Uf r z * Af r x y := by
  have h1 (p) (hp : p < points 1) (q) (hq : q < points 1) (t) (ht : t < points 0) : least ≤ ∑ r ∈ range kept, Gz t r *
      ∑ j ∈ range (degree 1 + 1), control 1 q j * ∑ i ∈ range (degree 1 + 1), control 1 p i * AA r i j := by
    wlog le : q ≤ p generalizing p q
    --> this : ∀ p < points 1, ∀ q < points 1, q ≤ p → least ≤ ∑ r ∈ range kept, Gz t r * ∑ j ∈ range (degree 1 + 1), Numerics.control 1 q j * ∑ i ∈ range (degree 1 + 1), Numerics.control 1 p i * AA r i j
    --> le : ¬q ≤ p
    · refine (this q hq p hp (by omega)).trans_eq (sum_congr rfl fun r _ => congrArg _ ?_)
      --> r : ℕ;  x✝ : r ∈ range kept
      --> ⊢ ∑ j ∈ range (degree 1 + 1), Numerics.control 1 p j * ∑ i ∈ range (degree 1 + 1), Numerics.control 1 q i * AA r i j = …
      simp only [mul_sum]
      --> ⊢ ∑ x ∈ range (degree 1 + 1), ∑ i ∈ range (degree 1 + 1), Numerics.control 1 p x * (Numerics.control 1 q i * AA r i x) = ∑ x ∈ range (degree 1 + 1), ∑ i ∈ range (degree 1 + 1), Numerics.control 1 q x * (Numerics.control 1 p i * AA r i x)
      rw [sum_comm]; /-> ⊢ ∑ y ∈ range (degree 1 + 1), ∑ x ∈ range (degree 1 + 1), Numerics.control 1 p x * (Numerics.control 1 q y * AA r y x) = … -/ exact sum_congr rfl fun i _ => sum_congr rfl fun j _ => by rw [AA_comm]; /-> i : ℕ;  x✝¹ : i ∈ range (degree 1 + 1);  j : ℕ;  x✝ : j ∈ range (degree 1 + 1)  ⊢ Numerics.control 1 p j * (Numerics.control 1 q i * AA r j i) = Numerics.control 1 q i * (Numerics.control 1 p j * AA r j i) -/ ring
    --> le : q ≤ p
    exact by_contra fun hn => one_ne_zero ((if_neg hn).symm.trans (sum_eq_zero_iff.1 (h p hp q (by omega)) t (mem_range.2 ht)))
  have h2 (t) (ht : t < points 0) := hull (hk 1 (by omega)) hx (g := least) (k := kept) (Gz t) (fun r i => ev (degree 1 + 1) (AA r i) y) fun p hp => by
    --> t : ℕ;  ht : t < points 0;  p : ℕ;  hp : p < points 1
    --> ⊢ least ≤ ∑ r ∈ range kept, Gz t r * ∑ i ∈ range (degree 1 + 1), Numerics.control 1 p i * ev (degree 1 + 1) (AA r i) y
    simpa only [ev_sum, ev_mul] using hull (hk 1 (by omega)) hy _ _ fun q hq => h1 p hp q hq t ht
  --> h2 : ∀ t < points 0, least ≤ ∑ r ∈ range kept, Gz t r * ev (degree 1 + 1) (fun i => ev (degree 1 + 1) (AA r i) y) x
  have h3 := hull (hk 0 (by omega)) hz _ U fun t ht => (h2 t ht).trans_eq (sum_congr rfl fun r _ => mul_comm _ _)
  --> h3 : least ≤ ∑ r ∈ range kept, ev (degree 1 + 1) (fun i => ev (degree 1 + 1) (AA r i) y) x * ev (degree 0 + 1) (U r) z
  have cut {a b : ℕ} (h : a < b) (c : ℕ → ℝ) (x) : ev b (fun k => if k < a + 1 then c k else 0) x = ev (a + 1) c x :=
    (Sup.ev (fun k hk => if_neg hk.not_gt) h).trans (ev_congr fun _ hk => if_pos hk)
  have out (p : Prop) [Decidable p] (b) (c : ℕ → ℝ) (x) : ev b (fun k => if p then c k else 0) x = if p then ev b c x else 0 := by
    split_ifs <;> simp [ev_zero]
  have h4 : least ≤ ∑ r ∈ range rg, ev N (Ulow r) z * ev2 n (Alow r) x y := by
    unfold Ulow Alow
    --> ⊢ least ≤ ∑ r ∈ range rg, ev N (fun k => if r < kept then if k < degree 0 + 1 then U r k else 0 else 0) z * ev2 n (fun i j => if j < degree 1 + 1 then if i < degree 1 + 1 then A (max i j) (min i j) r else 0 else 0) x y
    simp only [ev2, out, cut d0, cut d1, ite_mul, zero_mul, ← sum_filter]
    --> ⊢ least ≤ ∑ a ∈ range rg with a < kept, ev (degree 0 + 1) (U a) z * ev (degree 1 + 1) (fun k => ev (degree 1 + 1) (fun k_1 => A (max k_1 k) (min k_1 k) a) x) y
    exact h3.trans_eq (sum_congr (by ext; simp; omega) fun r _ => by rw [mul_comm, ev_comm]; /-> r : ℕ;  x✝ : r ∈ {a ∈ range rg | a < kept}  ⊢ ev (degree 0 + 1) (U r) z * ev (degree 1 + 1) (fun i => ev (degree 1 + 1) (fun j => AA r j i) x) y = ev (degree 0 + 1) (U r) z * ev (degree 1 + 1) (fun k => ev (degree 1 + 1) (fun k_1 => A (max k_1 k) (min k_1 k) r) x) y -/ rfl)
  rw [least, ← le_sub_iff_add_le, ← sum_sub_distrib] at h4
  --> h4 : gmin ≤ ∑ x_1 ∈ range rg, (ev N (Ulow x_1) z * ev2 n (Alow x_1) x y - ((∑ k ∈ range N, wt k * |U x_1 k - Ulow x_1 k|) * normA x_1 + (∑ k ∈ range N, wt k * |Ulow x_1 k|) * ∑ j ∈ range n, wt j * ∑ i ∈ range n, wt i * |A (max i j) (min i j) x_1 - Alow x_1 i j|))
  refine h4.trans (sum_le_sum fun r _ => ?_)
  --> r : ℕ;  x✝ : r ∈ range rg
  --> ⊢ ev N (Ulow r) z * ev2 n (Alow r) x y - ((∑ k ∈ range N, wt k * |U r k - Ulow r k|) * normA r + (∑ k ∈ range N, wt k * |Ulow r k|) * ∑ j ∈ range n, wt j * ∑ i ∈ range n, wt i * |A (max i j) (min i j) r - Alow r i j|) ≤ Uf r z * Af r x y
  have a := abs_mul_le (ev_le (n := N) (c := fun k => U r k - Ulow r k) hz fun _ => le_rfl) (ev2_le (n := n) hx hy (AA r))
  --> a : |ev N (fun k => U r k - Ulow r k) z * ev2 n (AA r) x y| ≤ (∑ k ∈ range N, ww k * |U r k - Ulow r k|) * ∑ j ∈ range n, ww j * ∑ i ∈ range n, ww i * |AA r i j|
  have b := abs_mul_le (ev_le (n := N) (c := Ulow r) hz fun _ => le_rfl) (ev2_le (n := n) hx hy fun i j => AA r i j - Alow r i j)
  --> b : |ev N (Ulow r) z * ev2 n (fun i j => AA r i j - Alow r i j) x y| ≤ (∑ k ∈ range N, ww k * |Ulow r k|) * ∑ j ∈ range n, ww j * ∑ i ∈ range n, ww i * |AA r i j - Alow r i j|
  simp only [Uf, Af, ev2, ev_sub, normA, AA, wt_eq] at a b ⊢
  --> a : |(ev N (U r) z - ev N (Ulow r) z) * ev n (fun j => ev n (fun i => A (max i j) (min i j) r) x) y| ≤ … * ∑ j ∈ range n, ww j * ∑ i ∈ range n, ww i * |A (max i j) (min i j) r|
  --> b : |ev N (Ulow r) z * (ev n (fun k => ev n (fun k_1 => A (max k_1 k) (min k_1 k) r) x) y - ev n (fun k => ev n (fun k_1 => Alow r k_1 k) x) y)| ≤ (∑ k ∈ range N, ww k * |Ulow r k|) * ∑ j ∈ range n, ww j * ∑ i ∈ range n, ww i * |A (max i j) (min i j) r - Alow r i j|
  --> ⊢ ev N (Ulow r) z * ev n (fun j => ev n (fun i => Alow r i j) x) y - ((∑ k ∈ range N, ww k * |U r k - Ulow r k|) * ∑ j ∈ range n, ww j * ∑ i ∈ range n, ww i * |A (max i j) (min i j) r| + (∑ k ∈ range N, ww k * |Ulow r k|) * ∑ j ∈ range n, ww j * ∑ i ∈ range n, ww i * …) ≤ ev N (U r) z * ev n (fun j => ev n (fun i => A (max i j) (min i j) r) x) y
  linarith [(abs_le.1 a).1, (abs_le.1 b).1]

lemma PP_split (hr : rg ≤ nr) (σ z x y) : PP σ z x y = ∑ r ∈ range nr, (if r < rg then 0 else Uf r z) * Af r x y +
    (if σ = 1 then -1 else 1) * ∑ r ∈ range rg, Uf r z * Af r x y := by
  rw [show range rg = (range nr).filter (· < rg) by ext; simp; omega, sum_filter, mul_sum, ← sum_add_distrib]
  --> ⊢ PP σ z x y = ∑ x_1 ∈ range nr, ((if x_1 < rg then 0 else Uf x_1 z) * Af x_1 x y + (if σ = 1 then -1 else 1) * if x_1 < rg then Uf x_1 z * Af x_1 x y else 0)
  refine sum_congr rfl fun r _ => ?_
  --> r : ℕ;  x✝ : r ∈ range nr
  --> ⊢ sg σ r * (Uf r z * Af r x y) = (if r < rg then 0 else Uf r z) * Af r x y + (if σ = 1 then -1 else 1) * if r < rg then Uf r z * Af r x y else 0
  by_cases h : r < rg <;> simp [sg, h]

theorem bounds (facts : Facts) (two : sides = 2) (hD : 3 ≤ dim) (Z0 : 0 < charge) (order : lower + leak ≤ upper) {E : ℝ} (hE : upper < E) :
    Above dim charge lower ∧ ¬Above dim charge E := by
  obtain ⟨⟨m0, L0, rate0, far0, hardy0, pull0, push0, g0, nr0⟩, hfar, hleak, ⟨hl, hr, d0, d1, hc⟩, hk, hb, peak, zero, zero', hedge, ⟨hres, δ0⟩, -⟩ := facts
  --> m0 : 0 < m;  L0 : 0 < L;  rate0 : 0 < rate;  far0 : 0 < far;  hardy0 : 0 < hardy;  pull0 : 0 < pull
  --> push0 : 0 < push;  g0 : 0 < gmin;  nr0 : 0 < nr
  --> hfar : lower + leak ≤ -(alpha ^ 2 / 2) - rate ^ 2 / 2 - pull / far
  --> hleak : pull ^ 2 / push * Real.exp (2 * rate * (far - L)) ≤ leak;  hl : kept ≤ rg;  hr : rg ≤ nr
  --> d0 : degree 0 < N;  d1 : degree 1 < n;  hc : ∀ i < n, ∀ j < n, count i j ≤ nr
  --> hk : ∀ d < 2, 0 < points d ∧ degree d ≤ points d ∧ ∀ i < degree d + 1, 0 < gain d i
  --> hb : ∀ p < points 1, ∀ q < p + 1, failures p q = 0
  --> peak : sides = 1 ∧ rg = nr ∨ sides = 2 ∧ 0 < ∑ r ∈ range nr, sg 1 r * Uat 2 r * ∑ j ∈ range n, middle j * ∑ i ∈ range n, middle i * A (max i j) (min i j) r
  --> zero : (∀ q < 6, co 0 (2 * q + 1) = 0) ∧ ∀ q < 7, co 1 (2 * q) = 0
  --> zero' : (∀ t < 3, ∀ q < 4, co (2 + t) (2 * q + 1) = 0) ∧ ∀ q < 5, co 5 (2 * q) = 0
  --> hedge : ∀ t < 2, edge t < gmin
  --> hres : ∀ z < sides, (∑ s ∈ range nr, Numerics.residual s + ∑ r ∈ range nr, missed z r) / delta < 1
  --> δ0 : 0 < delta
  have G {z x y} := @margin z x y hk hl d0 d1 hb
  --> G : ∀ {z x y : ℝ}, |z| ≤ 1 → |x| ≤ 1 → |y| ≤ 1 → gmin ≤ ∑ r ∈ range rg, Uf r z * Af r x y
  have rg0 : 0 < rg := Nat.pos_of_ne_zero fun h => g0.not_ge (by simpa [h] using @G 0 0 0)
  have sep (σ) : Sep (PP σ) := Sep.sum (sep_term σ) nr
  have res (σ) (h : σ < 2) (z x y) (hz : |z| ≤ 1) (hx : |x| ≤ 1) (hy : |y| ≤ 1) :=
    abs_lt.1 ((residual_le hc (QQ'_eq zero zero') m0 nr0 (by omega) hz hx hy σ).trans_lt ((div_lt_one δ0).1 (hres σ (two ▸ h))))
  --> res : ∀ σ < 2, ∀ (z x y : ℝ), |z| ≤ 1 → |x| ≤ 1 → |y| ≤ 1 → -delta < par.Op (energy σ) (PP σ) z x y - sg σ 0 * delta ∧ par.Op (energy σ) (PP σ) z x y - sg σ 0 * delta < delta
  have super (z x y : ℝ) (hz : |z| ≤ 1) (hx : |x| ≤ 1) (hy : |y| ≤ 1) : 0 < par.Op (lower + leak) (PP 0) z x y := by simpa [sg, energy] using (res 0 (by omega) z x y hz hx hy).1
  have sub (z x y : ℝ) (hz : |z| ≤ 1) (hx : |x| ≤ 1) (hy : |y| ≤ 1) : par.Op upper (PP 1) z x y < 0 := by simpa [sg, energy, rg0] using (res 1 (by omega) z x y hz hx hy).2
  have at_ (t r) : Uf r (Real.cos (angle t)) = Uat t r := ev_cos _
  have ends (t) (ht : t < 2) (x y) (hx : |x| ≤ 1) (hy : |y| ≤ 1) : 0 < PP 0 (Real.cos (angle t)) x y ∧ PP 1 (Real.cos (angle t)) x y < 0 := by
    have a := (ev2_le (n := n) hx hy fun i j => ∑ r ∈ range nr, (if r < rg then 0 else Uat t r) * AA r i j).trans_lt (hedge t ht)
    --> a : |ev2 n (fun i j => ∑ r ∈ range nr, (if r < rg then 0 else Uat t r) * AA r i j) x y| < gmin
    have b := G (Real.abs_cos_le_one (angle t)) hx hy
    --> b : gmin ≤ ∑ r ∈ range rg, Uf r (Real.cos (angle t)) * Af r x y
    simp only [ev2, ev_sum, ev_mul] at a
    --> a : |∑ x_1 ∈ range nr, (if x_1 < rg then 0 else Uat t x_1) * ev n (fun k => ev n (fun k_1 => AA x_1 k_1 k) x) y| < gmin
    simp only [PP_split hr, at_, Af, ev2, if_true, zero_ne_one, if_false] at b ⊢
    --> b : gmin ≤ ∑ r ∈ range rg, Uat t r * ev n (fun j => ev n (fun i => AA r i j) x) y
    --> ⊢ 0 < ∑ r ∈ range nr, (if r < rg then 0 else Uat t r) * ev n (fun j => ev n (fun i => AA r i j) x) y + 1 * ∑ r ∈ range rg, Uat t r * ev n (fun j => ev n (fun i => AA r i j) x) y ∧ ∑ r ∈ range nr, (if r < rg then 0 else Uat t r) * ev n (fun j => ev n (fun i => AA r i j) x) y + -1 * ∑ r ∈ range rg, Uat t r * ev n (fun j => ev n (fun i => AA r i j) x) y < 0
    constructor <;> linarith [abs_lt.1 a]
  have e0 := ends 0 (by omega); have e1 := ends 1 (by omega)
  --> e0 : ∀ (x y : ℝ), |x| ≤ 1 → |y| ≤ 1 → 0 < PP 0 (Real.cos (angle 0)) x y ∧ PP 1 (Real.cos (angle 0)) x y < 0
  --> e1 : ∀ (x y : ℝ), |x| ≤ 1 → |y| ≤ 1 → 0 < PP 0 (Real.cos (angle 1)) x y ∧ PP 1 (Real.cos (angle 1)) x y < 0
  rw [show Real.cos (angle 0) = 1 by simp [angle]] at e0
  --> e0 : ∀ (x y : ℝ), |x| ≤ 1 → |y| ≤ 1 → 0 < PP 0 1 x y ∧ PP 1 1 x y < 0
  rw [show Real.cos (angle 1) = -1 by simp [angle]] at e1
  --> e1 : ∀ (x y : ℝ), |x| ≤ 1 → |y| ≤ 1 → 0 < PP 0 (-1) x y ∧ PP 1 (-1) x y < 0
  have pos := par.positive hD order (sep 0) (sep 1) (fun z x y hz hx hy => ⟨super z x y hz hx hy, sub z x y hz hx hy, by
    --> z x y : ℝ;  hz : |z| ≤ 1;  hx : |x| ≤ 1;  hy : |y| ≤ 1  ⊢ PP 1 z x y < PP 0 z x y
    simp only [PP_split hr, if_true, zero_ne_one, if_false]; linarith [G hz hx hy]⟩) fun x y hx hy => (e0 x y hx hy).1
  --> pos : ∀ (z x y : ℝ), |z| ≤ 1 → |x| ≤ 1 → |y| ≤ 1 → 0 < PP 0 z x y
  refine ⟨par.lower_bound hD m0 L0 Z0 (α := alpha) (pull := pull) (push := push) rfl rfl rfl rate0 far0 hardy0 pull0 push0 hfar hleak (sep 0)
    fun z x y hz hx hy => ⟨pos z x y hz hx hy, super z x y hz hx hy⟩,
    par.upper_bound hD m0 L0 hE (sep 1) sub (fun x y hx hy => ⟨(e0 x y hx hy).2, (e1 x y hx hy).2⟩) (Real.abs_cos_le_one (angle 2)) ?_⟩
  --> ⊢ 0 < PP 1 (Real.cos (angle 2)) 0 0
  refine (peak.resolve_left (by omega)).2.trans_eq (sum_congr rfl fun r _ => ?_)
  --> r : ℕ;  x✝ : r ∈ range nr
  --> ⊢ sg 1 r * Uat 2 r * ∑ j ∈ range n, middle j * ∑ i ∈ range n, middle i * A (max i j) (min i j) r = sg 1 r * (Uf r (Real.cos (angle 2)) * Af r 0 0)
  rw [at_, ← Real.cos_pi_div_two, mul_assoc]
  --> ⊢ sg 1 r * (Uat 2 r * …) = sg 1 r * (Uat 2 r * Af r (Real.cos (Real.pi / 2)) (Real.cos (Real.pi / 2)))
  simp only [Af, ev2, ev_cos]; /-> ⊢ … = sg 1 r * (Uat 2 r * ∑ k ∈ range n, ww k * Real.cos (↑k * (Real.pi / 2)) * ∑ k_1 ∈ range n, ww k_1 * Real.cos (↑k_1 * (Real.pi / 2)) * AA r k_1 k) -/ rfl

/-- The statement of the problem, in the notation of this proof. -/
lemma claim_iff (E : ℝ) : Claim E ↔ Above dimension Z E := by
  have key (ψ : Conf dimension → ℝ) (h : ContDiff ℝ ∞ ψ) (hc : HasCompactSupport ψ) :
      ∫ x, (kinetic ψ x + potential [(Z, 0)] x * ψ x ^ 2) = (∫ x, form Z E ψ x) + E * ∫ x, ψ x ^ 2 := by
    rw [← integral_const_mul, ← integral_add (integrable_form h hc (by decide) Z E) (integrable_mul_sq h hc (locallyIntegrable_const E))]
    --> ⊢ … = ∫ (a : Conf dimension), form Z E ψ a + E * ψ a ^ 2
    refine integral_congr_ae (.of_forall fun x => ?_)
    --> x : Fin 2 → Space
    --> ⊢ (fun x => kinetic ψ x + potential [(Z, 0)] x * ψ x ^ 2) x = (fun a => form Z E ψ a + E * ψ a ^ 2) x
    have k : kinetic ψ x = grad ψ x ⬝ᵥ grad ψ x / 2 := by
      simp only [kinetic, dotProduct, grad, unit, Fintype.sum_prod_type, sum_div, sq]
    have r : rr 3 x = hh * ‖x 1 - x 0‖ := by
      simp [rr, cs, sn, lin_apply, ← sub_eq_add_neg, ← smul_sub, norm_smul, abs_of_pos hh_pos, norm_sub_rev (x 0)]
    have p : potential [(Z, 0)] x = pot Z x := by
      have := hh_pos
      --> this : 0 < hh
      rw [potential, Fin.sum_univ_two, show Iio (0 : Fin 2) = ∅ by decide, show Iio (1 : Fin 2) = {0} by decide, pot, r, rr_zero, rr_one,
        mul_inv, mul_inv_cancel_left₀ hh_pos.ne']
      --> ⊢ ∑ j ∈ ∅, 1 / ‖x 0 - x j‖ - (List.map (fun n => n.1 / ‖x 0 - n.2‖) [(Z, 0)]).sum + (∑ j ∈ {0}, 1 / ‖x 1 - x j‖ - (List.map (fun n => n.1 / ‖x 1 - n.2‖) [(Z, 0)]).sum) = ‖x 1 - x 0‖⁻¹ - Z * ‖x 0‖⁻¹ - Z * ‖x 1‖⁻¹
      simp; /-> ⊢ -(Z / ‖x 0‖) + (‖x 1 - x 0‖⁻¹ - Z / ‖x 1‖) = ‖x 1 - x 0‖⁻¹ - Z * ‖x 0‖⁻¹ - Z * ‖x 1‖⁻¹ -/ ring
    simp only [k, p, form]; /-> ⊢ grad ψ x ⬝ᵥ grad ψ x / 2 + pot Z x * ψ x ^ 2 = grad ψ x ⬝ᵥ grad ψ x / 2 + (pot Z x - E) * ψ x ^ 2 + E * ψ x ^ 2 -/ ring
  refine forall₃_congr fun ψ h hc => ?_
  --> ψ : (Fin 2 → Space) → ℝ;  h : ContDiff ℝ ∞ ψ;  hc : HasCompactSupport ψ
  --> ⊢ (∀ (i j : Fin 2), i ≠ j → (↑i < 1 ↔ ↑j < 1) → ∀ (x : Fin 2 → Space), ψ (x ∘ ⇑(Equiv.swap i j)) = -ψ x) → E * ∫ (x : Fin 2 → Space), ψ x ^ 2 ≤ ∫ (x : Fin 2 → Space), kinetic ψ x + potential [(Z, 0)] x * ψ x ^ 2 ↔ 0 ≤ ∫ (x : Conf dimension), form Z E ψ x
  rw [key ψ h hc, le_add_iff_nonneg_left]
  --> ⊢ … → … ↔ 0 ≤ ∫ (x : Conf dimension), form Z E ψ x
  exact imp_iff_right fun i j a b => by omega

theorem claims (facts : Facts) (two : sides = 2) {a b : ℝ} (hD : dim = dimension) (hZ : charge = Z) (Z0 : 0 < charge) (ha : lower = a)
    (order : lower + leak ≤ upper) (hb : upper < b) : Claim a ∧ ¬Claim b := by
  rw [claim_iff, claim_iff, ← hD, ← hZ, ← ha]
  --> ⊢ Above dim charge lower ∧ ¬Above dim charge b
  exact bounds facts two (by rw [hD]; decide) Z0 order hb

/-- Without a well bound state, the supersolution is `G` alone. -/
theorem claim (facts : Facts) (one : sides = 1) {a : ℝ} (hD : dim = dimension) (hZ : charge = Z) (Z0 : 0 < charge) (ha : lower = a) : Claim a := by
  rw [claim_iff, ← hD, ← hZ, ← ha]
  --> ⊢ Above dim charge lower
  obtain ⟨⟨m0, L0, rate0, far0, hardy0, pull0, push0, g0, nr0⟩, hfar, hleak, ⟨hl, -, d0, d1, hc⟩, hk, hb, peak, zero, zero', -, ⟨hres, δ0⟩, -⟩ := facts
  --> m0 : 0 < m;  L0 : 0 < L;  rate0 : 0 < rate;  far0 : 0 < far;  hardy0 : 0 < hardy;  pull0 : 0 < pull
  --> push0 : 0 < push;  g0 : 0 < gmin;  nr0 : 0 < nr
  --> hfar : lower + leak ≤ -(alpha ^ 2 / 2) - rate ^ 2 / 2 - pull / far
  --> hleak : pull ^ 2 / push * Real.exp (2 * rate * (far - L)) ≤ leak;  hl : kept ≤ rg;  d0 : degree 0 < N
  --> d1 : degree 1 < n;  hc : ∀ i < n, ∀ j < n, count i j ≤ nr
  --> hk : ∀ d < 2, 0 < points d ∧ degree d ≤ points d ∧ ∀ i < degree d + 1, 0 < gain d i
  --> hb : ∀ p < points 1, ∀ q < p + 1, failures p q = 0
  --> peak : sides = 1 ∧ rg = nr ∨ sides = 2 ∧ 0 < ∑ r ∈ range nr, sg 1 r * Uat 2 r * ∑ j ∈ range n, middle j * ∑ i ∈ range n, middle i * A (max i j) (min i j) r
  --> zero : (∀ q < 6, co 0 (2 * q + 1) = 0) ∧ ∀ q < 7, co 1 (2 * q) = 0
  --> zero' : (∀ t < 3, ∀ q < 4, co (2 + t) (2 * q + 1) = 0) ∧ ∀ q < 5, co 5 (2 * q) = 0
  --> hres : ∀ z < sides, (∑ s ∈ range nr, Numerics.residual s + ∑ r ∈ range nr, missed z r) / delta < 1
  --> δ0 : 0 < delta
  refine par.lower_bound (show 3 ≤ dim by rw [hD]; decide) m0 L0 Z0 (α := alpha) (pull := pull) (push := push) rfl rfl rfl rate0 far0 hardy0 pull0 push0
    hfar hleak (P := PP 0) (Sep.sum (sep_term 0) nr) fun z x y hz hx hy => ⟨?_, ?_⟩
  --> z x y : ℝ;  hz : |z| ≤ 1;  hx : |x| ≤ 1;  hy : |y| ≤ 1  ⊢ 0 < PP 0 z x y
  · simpa [PP, sg, (peak.resolve_right (by omega)).2] using g0.trans_le (margin hk hl d0 d1 hb hz hx hy)
  --> z x y : ℝ;  hz : |z| ≤ 1;  hx : |x| ≤ 1;  hy : |y| ≤ 1  ⊢ 0 < par.Op (lower + leak) (PP 0) z x y
  · simpa [sg, energy] using
      (abs_lt.1 ((residual_le hc (QQ'_eq zero zero') m0 nr0 (by omega) hz hx hy 0).trans_lt ((div_lt_one δ0).1 (hres 0 (by omega))))).1

end Helium
end

set_option exponentiation.threshold 1024 in
theorem main : Facts → Claim (-1.2736412195594150136651375275375322919921143142553249647545550798485894025605567605803394749674917668766936877260714102755626708285048395228123180629063790316312468423067109138272095952502431278734699203528720688653514528269457510810332271) ∧ ¬Claim (-1.2736412195594150136651375275375322919921143142553249647545550798485894025605567605803394749674917668766936877260714102755626708285048395228123180629063790316312468423067109138272095952502431278734699203527328084645842517754912326287423967) :=
  fun facts => Helium.claims facts rfl rfl (by norm_num [Numerics.charge, Z]) (by norm_num [Numerics.charge]) rfl
    (by norm_num [Numerics.lower, Numerics.leak, Numerics.upper]) (by norm_num [Numerics.upper])
```
